# Two negative pions, one negative kaon and one beryllium-9 nucleus: energy: bounds proved in Lean

## Problem

I want rigorous lower and upper bounds on the ground-state energy of two negative pions, one negative kaon and one beryllium-9 nucleus, in hartree. The Hamiltonian is the nonrelativistic Coulomb one for point charges, with no other interaction. All the particles move, and the Lean file below gives their masses in electron masses. Each negative pion is a boson of spin 0.

## Result

The exact value is between -9346.04942882332 and -9346.04942863281. The bounds differ by 2.0e-11 of the size of the lower one.

## The claim in Lean 4

```lean
import Mathlib

open MeasureTheory

abbrev Space := EuclideanSpace ℝ (Fin 3)

/-- `N` quantum particles: their masses, their potential energy, and a condition on their wave function. -/
structure Particles (N : ℕ) where
  mass : Fin N → ℝ
  potential : (Fin N → Space) → ℝ
  Allowed : ((Fin N → Space) → ℝ) → Prop

def Particles.IsState {N : ℕ} (S : Particles N) (ψ : (Fin N → Space) → ℝ) : Prop :=
  ContDiff ℝ (⊤ : ℕ∞) ψ ∧ HasCompactSupport ψ ∧ S.Allowed ψ ∧ ∫ x, ψ x ^ 2 = 1

noncomputable def kinetic {N : ℕ} (mass : Fin N → ℝ) (ψ : (Fin N → Space) → ℝ)
    (x : Fin N → Space) : ℝ :=
  ∑ i, ∑ k, fderiv ℝ ψ x (Pi.single i (EuclideanSpace.single k 1)) ^ 2 / (2 * mass i)

noncomputable def Particles.energy {N : ℕ} (S : Particles N) (ψ : (Fin N → Space) → ℝ) : ℝ :=
  ∫ x, (kinetic S.mass ψ x + S.potential x * ψ x ^ 2)

noncomputable def Particles.groundEnergy {N : ℕ} (S : Particles N) : ℝ :=
  sInf (S.energy '' {ψ | S.IsState ψ})

/-- The Pauli principle for electrons, of which the first `up` have spin up and the rest spin down. -/
def Pauli {N : ℕ} (up : ℕ) (ψ : (Fin N → Space) → ℝ) : Prop :=
  ∀ i j : Fin N, i ≠ j → (i.val < up ↔ j.val < up) → ∀ x, ψ (x ∘ Equiv.swap i j) = -ψ x

/-- The Coulomb energy of electrons at `x`, among nuclei given as (charge, position). -/
noncomputable def coulomb {N : ℕ} (nuclei : List (ℝ × Space)) (x : Fin N → Space) : ℝ :=
  ∑ i, ((∑ j ∈ Finset.Iio i, 1 / ‖x i - x j‖) - (nuclei.map fun n => n.1 / ‖x i - n.2‖).sum)

/-- The Coulomb repulsion of the nuclei, with each pair counted once. -/
noncomputable def nuclearRepulsion : List (ℝ × Space) → ℝ
  | [] => 0
  | n :: rest => (rest.map fun m => n.1 * m.1 / ‖n.2 - m.2‖).sum + nuclearRepulsion rest

/-- `N` electrons, `up` of them with spin up, among fixed nuclei. -/
noncomputable def molecule (N up : ℕ) (nuclei : List (ℝ × Space)) : Particles N where
  mass _ := 1
  potential x := coulomb nuclei x + nuclearRepulsion nuclei
  Allowed := Pauli up

/-- The same particles, with a further condition on their wave function. -/
def Particles.restrict {N : ℕ} (S : Particles N) (P : ((Fin N → Space) → ℝ) → Prop) : Particles N :=
  { S with Allowed := fun ψ => S.Allowed ψ ∧ P ψ }

/-- The same particles, with `V` added to their potential energy. -/
def Particles.perturb {N : ℕ} (S : Particles N) (V : (Fin N → Space) → ℝ) : Particles N :=
  { S with potential := fun x => S.potential x + V x }

/-- The energy levels, by the min-max principle. They are counted from 0, with multiplicity. -/
noncomputable def Particles.level {N : ℕ} (S : Particles N) (k : ℕ) : ℝ :=
  sInf {E | ∃ ψ : Fin (k + 1) → (Fin N → Space) → ℝ, ∀ c : Fin (k + 1) → ℝ, ∑ a, c a ^ 2 = 1 →
    S.IsState (∑ a, c a • ψ a) ∧ S.energy (∑ a, c a • ψ a) ≤ E}

noncomputable def mean {N : ℕ} (f ψ : (Fin N → Space) → ℝ) : ℝ :=
  ∫ x, f x * ψ x ^ 2

/-- The value of `A` in the ground state, or its least value if there are several: the lower limit of
`A ψ` as the energy of `ψ` tends to the lowest. -/
noncomputable def Particles.groundValue {N : ℕ} (S : Particles N) (A : ((Fin N → Space) → ℝ) → ℝ) : ℝ :=
  sSup {a | ∃ ε > 0, ∀ ψ, S.IsState ψ → S.energy ψ ≤ S.groundEnergy + ε → a ≤ A ψ}

/-- Moving point charges, among any fixed nuclei. Particles with the same label are identical and have
the same spin projection. They are bosons if that label is in `bosons`, and otherwise fermions. -/
noncomputable def moving (N : ℕ) (mass charge : Fin N → ℝ) (label : Fin N → ℕ) (bosons : List ℕ)
    (fixed : List (ℝ × Space)) : Particles N where
  mass := mass
  potential x := (∑ i, ((∑ j ∈ Finset.Iio i, charge i * charge j / ‖x i - x j‖) +
    (fixed.map fun n => charge i * n.1 / ‖x i - n.2‖).sum)) + nuclearRepulsion fixed
  Allowed ψ := ∀ i j, i ≠ j → label i = label j →
    ∀ x, ψ (x ∘ Equiv.swap i j) = if label i ∈ bosons then ψ x else -ψ x

noncomputable def particles : Particles 4 :=
  moving 4
    (mass := ![273.132, 273.132, 966.1, 16424.2])
    (charge := ![-1, -1, -1, 4])
    (label := ![0, 0, 1, 2])
    (bosons := [0]) (fixed := [])

noncomputable def quantity : ℝ :=
  particles.groundEnergy

def Claim (bound : ℝ) : Prop :=
  bound ≤ quantity
```

## Numerical facts

These assertions were checked in ball arithmetic. The proof assumes them, as the proposition `Facts` about exact real numbers, with their definitions in the namespace `Numerics`. A body of `...` stands for an array in the certificate.

```python
# Units: 1000 hartree. The trial function is a sum of correlated Gaussians, given in momentum space.
bits = 112
def size() -> Nat: ...
def J(i: Nat, x: Nat, y: Nat) -> Real: ...
def co(i: Nat) -> Real: ...
def nk() -> Nat: ...
def tk(k: Nat) -> Real: ...
def wk(k: Nat) -> Real: ...
def w0() -> Real: ...
def ng() -> Nat: ...
def xg(i: Nat) -> Real: ...
n = size()
lo = -9.34604942882332
hi = -9.34604942863281
mp = 0.5/0.273132
mk = 0.5/0.9661
mn = 0.5/16.4242
ca = sqrt(mp/2)
cd = sqrt(mk+mn)
cc = mn/cd
cb = sqrt(mp/2+mn-mn*mn/(mk+mn))
p2 = 2*pi
p6 = 6*pi
p24 = 24*pi**2
hp = pi/2
one = real(1)
zero = real(0)

# The weight mm dominates the inverse of the coercivity bound ff.
def mm(x: Real) -> Real:
    return w0()+sum(wk(k)*exp(-(tk(k)*x)) for k in range(nk()))
def ff(x: Real) -> Real:
    return (143893/1000000)+(3104759/796475740)*x+max((1-(3104759/796475740))*x-lo-(143893/1000000)-(7328/465), 0)**2/(1/(9/50000)+243-lo-(143893/1000000)-2*(7328/465)+(1.05-(3104759/796475740))*x)
assert all(0 <= tk(k) and 0 <= wk(k) for k in range(nk()))
assert 0 <= w0() and xg(0) == 0 and 0 <= xg(ng()) and 1 <= ff(xg(ng()))*w0()
assert all(0 <= xg(i) and 1 <= ff(xg(i))*mm(xg(i+1)) for i in range(ng()))
assert all(J(i,0,0)*J(i,1,1)*J(i,2,2)-J(i,0,0)*J(i,1,2)*J(i,2,1)-J(i,0,1)*J(i,1,0)*J(i,2,2)+J(i,0,1)*J(i,1,2)*J(i,2,0)+J(i,0,2)*J(i,1,0)*J(i,2,1)-J(i,0,2)*J(i,1,1)*J(i,2,0) != 0 for i in range(n))

def wx(p: Nat) -> Real:
    return ca if p == 0 or p == 4 else 0 if p == 2 else 2*ca if p == 3 else -ca
def wy(p: Nat) -> Real:
    return 0 if p == 2 or p == 3 else cb
def wz(p: Nat) -> Real:
    return cc if p < 2 else cd if p == 2 else 0 if p == 3 else cc-cd
def gm(i: Nat, x: Nat, y: Nat) -> Real:
    return J(i//2,x,0)*J(i//2,y,0)+J(i//2,x,1)*J(i//2,y,1)+J(i//2,x,2)*J(i//2,y,2)
# Odd indices are the Gaussians with the pions exchanged.
@table(2*n)
def Aa(i: Nat) -> Real:
    return gm(i,0,0)
@table(2*n)
def Ab(i: Nat) -> Real:
    return gm(i,1,1)
@table(2*n)
def Ac(i: Nat) -> Real:
    return gm(i,2,2)
@table(2*n)
def Ad(i: Nat) -> Real:
    return gm(i,0,1) if i%2 == 0 else -gm(i,0,1)
@table(2*n)
def Ae(i: Nat) -> Real:
    return gm(i,0,2) if i%2 == 0 else -gm(i,0,2)
@table(2*n)
def Af(i: Nat) -> Real:
    return gm(i,1,2)
@table(2*n, 6)
def vx(i: Nat, p: Nat) -> Real:
    return Aa(i)*wx(p)+Ad(i)*wy(p)+Ae(i)*wz(p)
@table(2*n, 6)
def vy(i: Nat, p: Nat) -> Real:
    return Ad(i)*wx(p)+Ab(i)*wy(p)+Af(i)*wz(p)
@table(2*n, 6)
def vz(i: Nat, p: Nat) -> Real:
    return Ae(i)*wx(p)+Af(i)*wy(p)+Ac(i)*wz(p)
@table(2*n, 6)
def vs(i: Nat, p: Nat) -> Real:
    return vx(i,p)*wx(p)+vy(i,p)*wy(p)+vz(i,p)*wz(p)
def as3(g: Real, x: Real) -> Real:
    return x if g == zero else arcsin(g*x)/g

c2 = real(2)
c4 = real(4)
hq = pi/4
# The sum of nine as3, over a common denominator.
def B9(g00: Real, g01: Real, g02: Real, g10: Real, g11: Real, g12: Real, g20: Real, g21: Real, g22: Real, r0: Real, r1: Real, r2: Real, s0: Real, s1: Real, s2: Real) -> Real:
    d1 = g00*g01
    d2 = d1*g02
    d3 = d2*g10
    d4 = d3*g11
    d5 = d4*g12
    d6 = d5*g20
    d7 = d6*g21
    d8 = d7*g22
    return as3(g00, r0*s0)+as3(g01, r0*s1)+as3(g02, r0*s2)+as3(g10, r1*s0)+as3(g11, r1*s1)+as3(g12, r1*s2)+as3(g20, r2*s0)+as3(g21, r2*s1)+as3(g22, r2*s2) if d8 == zero else (((((((((arcsin(g00*(r0*s0)))*g01+arcsin(g01*(r0*s1))*g00)*g02+arcsin(g02*(r0*s2))*d1)*g10+arcsin(g10*(r1*s0))*d2)*g11+arcsin(g11*(r1*s1))*d3)*g12+arcsin(g12*(r1*s2))*d4)*g20+arcsin(g20*(r2*s0))*d5)*g21+arcsin(g21*(r2*s1))*d6)*g22+arcsin(g22*(r2*s2))*d7)/d8
def X1(Da: Real, Db: Real, Dc: Real, Dd: Real, De: Real, Df: Real, i: Nat, j: Nat) -> Real:
    T = p6*(Da+Db+Dc)-lo
    ux0 = Da*vx(i,0)+Dd*vy(i,0)+De*vz(i,0)
    uy0 = Dd*vx(i,0)+Db*vy(i,0)+Df*vz(i,0)
    uz0 = De*vx(i,0)+Df*vy(i,0)+Dc*vz(i,0)
    ux1 = Da*vx(i,1)+Dd*vy(i,1)+De*vz(i,1)
    uy1 = Dd*vx(i,1)+Db*vy(i,1)+Df*vz(i,1)
    uz1 = De*vx(i,1)+Df*vy(i,1)+Dc*vz(i,1)
    ux2 = Da*vx(i,2)+Dd*vy(i,2)+De*vz(i,2)
    uy2 = Dd*vx(i,2)+Db*vy(i,2)+Df*vz(i,2)
    uz2 = De*vx(i,2)+Df*vy(i,2)+Dc*vz(i,2)
    ux3 = ux0-ux1
    uy3 = uy0-uy1
    uz3 = uz0-uz1
    ux4 = ux0-ux2
    uy4 = uy0-uy2
    uz4 = uz0-uz2
    ux5 = ux1-ux2
    uy5 = uy1-uy2
    uz5 = uz1-uz2
    er0 = vs(i,0)-(ux0*vx(i,0)+uy0*vy(i,0)+uz0*vz(i,0))
    r0 = one/sqrt(er0)
    er1 = vs(i,1)-(ux1*vx(i,1)+uy1*vy(i,1)+uz1*vz(i,1))
    r1 = one/sqrt(er1)
    er2 = vs(i,2)-(ux2*vx(i,2)+uy2*vy(i,2)+uz2*vz(i,2))
    r2 = one/sqrt(er2)
    er3 = vs(i,3)-(ux3*vx(i,3)+uy3*vy(i,3)+uz3*vz(i,3))
    r3 = one/sqrt(er3)
    er4 = vs(i,4)-(ux4*vx(i,4)+uy4*vy(i,4)+uz4*vz(i,4))
    r4 = one/sqrt(er4)
    er5 = vs(i,5)-(ux5*vx(i,5)+uy5*vy(i,5)+uz5*vz(i,5))
    r5 = one/sqrt(er5)
    return T+c2*(r3+r4+r5-c4*(r0+r1+r2))
def X2(Da: Real, Db: Real, Dc: Real, Dd: Real, De: Real, Df: Real, i: Nat, j: Nat) -> Real:
    T = p6*(Da+Db+Dc)-lo
    ux0 = Da*vx(i,0)+Dd*vy(i,0)+De*vz(i,0)
    uy0 = Dd*vx(i,0)+Db*vy(i,0)+Df*vz(i,0)
    uz0 = De*vx(i,0)+Df*vy(i,0)+Dc*vz(i,0)
    ux1 = Da*vx(i,1)+Dd*vy(i,1)+De*vz(i,1)
    uy1 = Dd*vx(i,1)+Db*vy(i,1)+Df*vz(i,1)
    uz1 = De*vx(i,1)+Df*vy(i,1)+Dc*vz(i,1)
    ux2 = Da*vx(i,2)+Dd*vy(i,2)+De*vz(i,2)
    uy2 = Dd*vx(i,2)+Db*vy(i,2)+Df*vz(i,2)
    uz2 = De*vx(i,2)+Df*vy(i,2)+Dc*vz(i,2)
    ux3 = ux0-ux1
    uy3 = uy0-uy1
    uz3 = uz0-uz1
    ux4 = ux0-ux2
    uy4 = uy0-uy2
    uz4 = uz0-uz2
    ux5 = ux1-ux2
    uy5 = uy1-uy2
    uz5 = uz1-uz2
    er0 = vs(i,0)-(ux0*vx(i,0)+uy0*vy(i,0)+uz0*vz(i,0))
    r0 = one/sqrt(er0)
    er1 = vs(i,1)-(ux1*vx(i,1)+uy1*vy(i,1)+uz1*vz(i,1))
    r1 = one/sqrt(er1)
    er2 = vs(i,2)-(ux2*vx(i,2)+uy2*vy(i,2)+uz2*vz(i,2))
    r2 = one/sqrt(er2)
    er3 = vs(i,3)-(ux3*vx(i,3)+uy3*vy(i,3)+uz3*vz(i,3))
    r3 = one/sqrt(er3)
    er4 = vs(i,4)-(ux4*vx(i,4)+uy4*vy(i,4)+uz4*vz(i,4))
    r4 = one/sqrt(er4)
    er5 = vs(i,5)-(ux5*vx(i,5)+uy5*vy(i,5)+uz5*vz(i,5))
    r5 = one/sqrt(er5)
    zx0 = Da*vx(j,0)+Dd*vy(j,0)+De*vz(j,0)
    zy0 = Dd*vx(j,0)+Db*vy(j,0)+Df*vz(j,0)
    zz0 = De*vx(j,0)+Df*vy(j,0)+Dc*vz(j,0)
    zx1 = Da*vx(j,1)+Dd*vy(j,1)+De*vz(j,1)
    zy1 = Dd*vx(j,1)+Db*vy(j,1)+Df*vz(j,1)
    zz1 = De*vx(j,1)+Df*vy(j,1)+Dc*vz(j,1)
    zx2 = Da*vx(j,2)+Dd*vy(j,2)+De*vz(j,2)
    zy2 = Dd*vx(j,2)+Db*vy(j,2)+Df*vz(j,2)
    zz2 = De*vx(j,2)+Df*vy(j,2)+Dc*vz(j,2)
    zx3 = zx0-zx1
    zy3 = zy0-zy1
    zz3 = zz0-zz1
    zx4 = zx0-zx2
    zy4 = zy0-zy2
    zz4 = zz0-zz2
    zx5 = zx1-zx2
    zy5 = zy1-zy2
    zz5 = zz1-zz2
    g00 = ux0*vx(j,0)+uy0*vy(j,0)+uz0*vz(j,0)
    g01 = ux0*vx(j,1)+uy0*vy(j,1)+uz0*vz(j,1)
    g02 = ux0*vx(j,2)+uy0*vy(j,2)+uz0*vz(j,2)
    g03 = g00-g01
    g04 = g00-g02
    g05 = g01-g02
    g10 = ux1*vx(j,0)+uy1*vy(j,0)+uz1*vz(j,0)
    g11 = ux1*vx(j,1)+uy1*vy(j,1)+uz1*vz(j,1)
    g12 = ux1*vx(j,2)+uy1*vy(j,2)+uz1*vz(j,2)
    g13 = g10-g11
    g14 = g10-g12
    g15 = g11-g12
    g20 = ux2*vx(j,0)+uy2*vy(j,0)+uz2*vz(j,0)
    g21 = ux2*vx(j,1)+uy2*vy(j,1)+uz2*vz(j,1)
    g22 = ux2*vx(j,2)+uy2*vy(j,2)+uz2*vz(j,2)
    g23 = g20-g21
    g24 = g20-g22
    g25 = g21-g22
    g34 = g04-g14
    g35 = g05-g15
    g45 = g05-g25
    return T*T+p24*(Da*Da+Db*Db+Dc*Dc+c2*(Dd*Dd+De*De+Df*Df))+c2*(c2*T*(r3+r4+r5-c4*(r0+r1+r2))+p2*(((ux3*ux3+uy3*uy3+uz3*uz3)+(zx3*zx3+zy3*zy3+zz3*zz3))*r3*r3*r3+((ux4*ux4+uy4*uy4+uz4*uz4)+(zx4*zx4+zy4*zy4+zz4*zz4))*r4*r4*r4+((ux5*ux5+uy5*uy5+uz5*uz5)+(zx5*zx5+zy5*zy5+zz5*zz5))*r5*r5*r5-c4*(((ux0*ux0+uy0*uy0+uz0*uz0)+(zx0*zx0+zy0*zy0+zz0*zz0))*r0*r0*r0+((ux1*ux1+uy1*uy1+uz1*uz1)+(zx1*zx1+zy1*zy1+zz1*zz1))*r1*r1*r1+((ux2*ux2+uy2*uy2+uz2*uz2)+(zx2*zx2+zy2*zy2+zz2*zz2))*r2*r2*r2))+c4*(((as3(g34, r3*r4)+as3(g35, r3*r5)+as3(g45, r4*r5))+hq*(r3*r3+r4*r4+r5*r5))-c4*((as3(g03, r0*r3)+as3(g04, r0*r4)+as3(g05, r0*r5)+as3(g13, r1*r3)+as3(g14, r1*r4)+as3(g15, r1*r5)+as3(zero if i%2 == 0 and j == i+1 else g23, r2*r3)+as3(g24, r2*r4)+as3(g25, r2*r5))-c4*((as3(g01, r0*r1)+as3(g02, r0*r2)+as3(g12, r1*r2))+hq*(r0*r0+r1*r1+r2*r2)))))
def X3(Da: Real, Db: Real, Dc: Real, Dd: Real, De: Real, Df: Real, i: Nat, j: Nat) -> Real:
    T = p6*(Da+Db+Dc)-lo
    ux0 = Da*vx(i,0)+Dd*vy(i,0)+De*vz(i,0)
    uy0 = Dd*vx(i,0)+Db*vy(i,0)+Df*vz(i,0)
    uz0 = De*vx(i,0)+Df*vy(i,0)+Dc*vz(i,0)
    ux1 = Da*vx(i,1)+Dd*vy(i,1)+De*vz(i,1)
    uy1 = Dd*vx(i,1)+Db*vy(i,1)+Df*vz(i,1)
    uz1 = De*vx(i,1)+Df*vy(i,1)+Dc*vz(i,1)
    ux2 = Da*vx(i,2)+Dd*vy(i,2)+De*vz(i,2)
    uy2 = Dd*vx(i,2)+Db*vy(i,2)+Df*vz(i,2)
    uz2 = De*vx(i,2)+Df*vy(i,2)+Dc*vz(i,2)
    ux3 = ux0-ux1
    uy3 = uy0-uy1
    uz3 = uz0-uz1
    ux4 = ux0-ux2
    uy4 = uy0-uy2
    uz4 = uz0-uz2
    ux5 = ux1-ux2
    uy5 = uy1-uy2
    uz5 = uz1-uz2
    er0 = vs(i,0)-(ux0*vx(i,0)+uy0*vy(i,0)+uz0*vz(i,0))
    r0 = one/sqrt(er0)
    er1 = vs(i,1)-(ux1*vx(i,1)+uy1*vy(i,1)+uz1*vz(i,1))
    r1 = one/sqrt(er1)
    er2 = vs(i,2)-(ux2*vx(i,2)+uy2*vy(i,2)+uz2*vz(i,2))
    r2 = one/sqrt(er2)
    er3 = vs(i,3)-(ux3*vx(i,3)+uy3*vy(i,3)+uz3*vz(i,3))
    r3 = one/sqrt(er3)
    er4 = vs(i,4)-(ux4*vx(i,4)+uy4*vy(i,4)+uz4*vz(i,4))
    r4 = one/sqrt(er4)
    er5 = vs(i,5)-(ux5*vx(i,5)+uy5*vy(i,5)+uz5*vz(i,5))
    r5 = one/sqrt(er5)
    zx0 = Da*vx(j,0)+Dd*vy(j,0)+De*vz(j,0)
    zy0 = Dd*vx(j,0)+Db*vy(j,0)+Df*vz(j,0)
    zz0 = De*vx(j,0)+Df*vy(j,0)+Dc*vz(j,0)
    zx1 = Da*vx(j,1)+Dd*vy(j,1)+De*vz(j,1)
    zy1 = Dd*vx(j,1)+Db*vy(j,1)+Df*vz(j,1)
    zz1 = De*vx(j,1)+Df*vy(j,1)+Dc*vz(j,1)
    zx2 = Da*vx(j,2)+Dd*vy(j,2)+De*vz(j,2)
    zy2 = Dd*vx(j,2)+Db*vy(j,2)+Df*vz(j,2)
    zz2 = De*vx(j,2)+Df*vy(j,2)+Dc*vz(j,2)
    zx3 = zx0-zx1
    zy3 = zy0-zy1
    zz3 = zz0-zz1
    zx4 = zx0-zx2
    zy4 = zy0-zy2
    zz4 = zz0-zz2
    zx5 = zx1-zx2
    zy5 = zy1-zy2
    zz5 = zz1-zz2
    es0 = vs(j,0)-(zx0*vx(j,0)+zy0*vy(j,0)+zz0*vz(j,0))
    s0 = one/sqrt(es0)
    es1 = vs(j,1)-(zx1*vx(j,1)+zy1*vy(j,1)+zz1*vz(j,1))
    s1 = one/sqrt(es1)
    es2 = vs(j,2)-(zx2*vx(j,2)+zy2*vy(j,2)+zz2*vz(j,2))
    s2 = one/sqrt(es2)
    es3 = vs(j,3)-(zx3*vx(j,3)+zy3*vy(j,3)+zz3*vz(j,3))
    s3 = one/sqrt(es3)
    es4 = vs(j,4)-(zx4*vx(j,4)+zy4*vy(j,4)+zz4*vz(j,4))
    s4 = one/sqrt(es4)
    es5 = vs(j,5)-(zx5*vx(j,5)+zy5*vy(j,5)+zz5*vz(j,5))
    s5 = one/sqrt(es5)
    g00 = ux0*vx(j,0)+uy0*vy(j,0)+uz0*vz(j,0)
    g01 = ux0*vx(j,1)+uy0*vy(j,1)+uz0*vz(j,1)
    g02 = ux0*vx(j,2)+uy0*vy(j,2)+uz0*vz(j,2)
    g03 = g00-g01
    g04 = g00-g02
    g05 = g01-g02
    g10 = ux1*vx(j,0)+uy1*vy(j,0)+uz1*vz(j,0)
    g11 = ux1*vx(j,1)+uy1*vy(j,1)+uz1*vz(j,1)
    g12 = ux1*vx(j,2)+uy1*vy(j,2)+uz1*vz(j,2)
    … (26 more lines like those above)
    g55 = g15-g25
    return T*T+p24*(Da*Da+Db*Db+Dc*Dc+c2*(Dd*Dd+De*De+Df*Df))+c2*(T*(r3+s3+r4+s4+r5+s5-c4*(r0+s0+r1+s1+r2+s2))+p2*((ux3*ux3+uy3*uy3+uz3*uz3)*r3*r3*r3+(zx3*zx3+zy3*zy3+zz3*zz3)*s3*s3*s3+(ux4*ux4+uy4*uy4+uz4*uz4)*r4*r4*r4+(zx4*zx4+zy4*zy4+zz4*zz4)*s4*s4*s4+(ux5*ux5+uy5*uy5+uz5*uz5)*r5*r5*r5+(zx5*zx5+zy5*zy5+zz5*zz5)*s5*s5*s5-c4*((ux0*ux0+uy0*uy0+uz0*uz0)*r0*r0*r0+(zx0*zx0+zy0*zy0+zz0*zz0)*s0*s0*s0+(ux1*ux1+uy1*uy1+uz1*uz1)*r1*r1*r1+(zx1*zx1+zy1*zy1+zz1*zz1)*s1*s1*s1+(ux2*ux2+uy2*uy2+uz2*uz2)*r2*r2*r2+(zx2*zx2+zy2*zy2+zz2*zz2)*s2*s2*s2))+c2*(B9(g33,g34,g35,g43,g44,g45,g53,g54,g55,r3,r4,r5,s3,s4,s5)-c4*(B9(g03,g04,g05,g13,g14,g15,g23,g24,g25,r0,r1,r2,s3,s4,s5)+B9(g30,g31,g32,g40,g41,g42,g50,g51,g52,r3,r4,r5,s0,s1,s2)-c4*B9(g00,g01,g02,g10,g11,g12,g20,g21,g22,r0,r1,r2,s0,s1,s2))))
# Mode 0: overlap. 1: H-lo. 2: residuals. 3: residuals with a Gaussian weight t.
def K(mode: Nat, t: Real, i: Nat, j: Nat) -> Real:
    a = Aa(i)+(Aa(j)+t)
    b = Ab(i)+(Ab(j)+t)
    c = Ac(i)+(Ac(j)+t)
    d = Ad(i)+Ad(j)
    e = Ae(i)+Ae(j)
    f = Af(i)+Af(j)
    ma = b*c-f*f
    md = e*f-d*c
    me = d*f-e*b
    dt = a*ma+d*md+e*me
    def rest(Da: Real, Db: Real, Dc: Real, Dd: Real, De: Real, Df: Real) -> Real:
        return X1(Da,Db,Dc,Dd,De,Df,i,j) if mode == 1 else X2(Da,Db,Dc,Dd,De,Df,i,j) if mode == 2 else X3(Da,Db,Dc,Dd,De,Df,i,j)
    return (one if mode == 0 else rest(ma/dt, (a*c-e*e)/dt, (a*b-d*d)/dt, md/dt, me/dt, (d*e-a*f)/dt))/(dt*sqrt(dt))

def form(mode: Nat, t: Real) -> Real:
    @table(n)
    def row(i: Nat) -> Real:
        return co(i)*(co(i)*(K(mode,t,2*i,2*i)+K(mode,t,2*i,2*i+1))+2*sum(co(j)*(K(mode,t,2*i,2*j)+K(mode,t,2*i,2*j+1)) for j in range(i)))
    return show(2*sum(row(i) for i in range(n)))
S = form(0, 0)
H = form(1, 0)
F = show(w0()*form(2, 0)+sum(wk(k)*form(3, 4*pi*tk(k)) for k in range(nk())))
assert F <= H and H < (hi-lo)*S
```

The certificate's arrays, by value or by size: size = 3776; J: 3776 × 3 × 3; co: 3776; nk = 3; tk = [0.01449392440739099, 0.00010765703301061261, 4.744574076588353e-08]; wk = [6.940559038957606, 0.02122516974204837, 1.1120093641493357e-05]; w0 = 4.484437080268362e-09; ng = 64000; xg: 64001.

The calls to `show` printed:

```text
[0.9999999999999991443349616 +/- 1.62e-26]
[1.904863647294217029166455e-10 +/- 1.69e-29]
[1.069124324331275813611420e-11 +/- 1.70e-24]
[2.113429002738111668031377e-9 +/- 9.62e-24]
[3.482074383640989701119751e-6 +/- 2.47e-22]
[0.006917454132444554405285820 +/- 3.26e-24]
[1.888029752762762677691741e-10 +/- 1.21e-23]
```

## Proof

Comments that start with `-->` or `/->` are Lean's own output: what is new in the first goal and its hypotheses before the next tactic, apart from very long entries. In them, … is a subterm that hasn't changed since that goal or hypothesis was last shown.

```lean
noncomputable section
open MeasureTheory Real Set Filter Topology
open scoped ContDiff RealInnerProductSpace
set_option maxHeartbeats 1000000
section
variable {α : Type*} [MeasurableSpace α] {μ : Measure α} {f g : α → ℝ} {a b : ℝ}
structure HI (μ : Measure α) (f : α → ℝ) (a : ℝ) : Prop where
  i : Integrable f μ
  e : ∫ x, f x ∂μ = a
lemma hi (h : Integrable f μ) : HI μ f (∫ x, f x ∂μ) := ⟨h,rfl⟩
lemma HI.add (h : HI μ f a) (k : HI μ g b) : HI μ (fun x => f x+g x) (a+b) := ⟨h.i.add k.i, by rw [integral_add h.i k.i,h.e,k.e]⟩
lemma HI.sub (h : HI μ f a) (k : HI μ g b) : HI μ (fun x => f x-g x) (a-b) := ⟨h.i.sub k.i, by rw [integral_sub h.i k.i,h.e,k.e]⟩
lemma HI.mul (h : HI μ f a) (c : ℝ) : HI μ (fun x => c*f x) (c*a) := ⟨h.i.const_mul c, by rw [integral_const_mul,h.e]⟩
lemma HI.le (h : HI μ f a) (k : HI μ g b) (l : ∀ x, f x ≤ g x) : a ≤ b := by rw [←h.e,←k.e]; exact integral_mono h.i k.i l
lemma HI.lae (h : HI μ f a) (k : HI μ g b) (l : ∀ᵐ x ∂μ, f x ≤ g x) : a ≤ b := by rw [←h.e,←k.e]; exact integral_mono_ae h.i k.i l
lemma HI.pos (h : HI μ f a) (l : ∀ x, 0 ≤ f x) : 0 ≤ a := by rw [←h.e]; exact integral_nonneg l
lemma HI.to (h : HI μ f a) (l : ∀ x, g x = f x) : HI μ g a := by rwa [funext l]
lemma HI.ae (h : HI μ f a) (l : ∀ᵐ x ∂μ, f x = g x) : HI μ g a := ⟨h.i.congr l, by rw [←integral_congr_ae l,h.e]⟩
lemma HI.val (h : HI μ f a) (l : a=b) : HI μ f b := l ▸ h
lemma HI.sum {ι} (s : Finset ι) {f : ι → α → ℝ} {a : ι → ℝ} (h : ∀ i ∈ s, HI μ (f i) (a i)) : HI μ (fun x => ∑ i ∈ s, f i x) (∑ i ∈ s, a i) := …  -- left out, as it's much like another proof
lemma HI.su {ι} [Fintype ι] {f : ι → α → ℝ} {a : ι → ℝ} (h : ∀ i, HI μ (f i) (a i)) : HI μ (fun x => ∑ i, f i x) (∑ i, a i) := HI.sum _ fun i _ => h i
lemma dom (h : Integrable g μ) (m : AEStronglyMeasurable f μ) (l : ∀ x, |f x| ≤ g x) : Integrable f μ := h.mono' m (.of_forall l)
lemma imul (h : Integrable (fun x => f x^2) μ) (k : Integrable (fun x => g x^2) μ) (m : AEStronglyMeasurable (fun x => f x*g x) μ) : Integrable (fun x => f x*g x) μ :=
  dom (h.fun_add k) m fun x => abs_le.2 ⟨by nlinarith [sq_nonneg (f x+g x)],by nlinarith [sq_nonneg (f x-g x)]⟩
lemma fatou {F : ℕ → α → ℝ} {A : ℕ → ℝ} (I : ∀ n, Integrable (F n) μ) (P : ∀ n x, 0 ≤ F n x) (K : ∀ n, ∫ x, F n x ∂μ ≤ A n) (hA : Tendsto A atTop (𝓝 a))
    (T : ∀ᵐ x ∂μ, Tendsto (F · x) atTop (𝓝 (f x))) : Integrable f μ ∧ ∫ x, f x ∂μ ≤ a := by
  have m := aestronglyMeasurable_of_tendsto_ae _ (fun n => (I n).1) T
  --> m : AEStronglyMeasurable f μ
  have p : 0 ≤ᵐ[μ] f := T.mono fun x h => ge_of_tendsto' h (P · x)
  have l : ∫⁻ x, .ofReal (f x) ∂μ ≤ .ofReal a := by
    rw [←lintegral_congr_ae (T.mono fun x h => (ENNReal.tendsto_ofReal h).liminf_eq),←(ENNReal.tendsto_ofReal hA).liminf_eq]
    --> ⊢ ∫⁻ (a : α), liminf (fun a_1 => ENNReal.ofReal (F a_1 a)) atTop ∂μ ≤ liminf (fun a => ENNReal.ofReal (A a)) atTop
    refine (lintegral_liminf_le' fun n => (I n).aemeasurable.ennreal_ofReal).trans (liminf_le_liminf (.of_forall fun n => ?_))
    --> n : ℕ  ⊢ ∫⁻ (a : α), ENNReal.ofReal (F n a) ∂μ ≤ ENNReal.ofReal (A n)
    rw [←ofReal_integral_eq_lintegral_ofReal (I n) (.of_forall (P n))]; /-> ⊢ ENNReal.ofReal (∫ (x : α), F n x ∂μ) ≤ ENNReal.ofReal (A n) -/ exact ENNReal.ofReal_le_ofReal (K n)
  refine ⟨⟨m,(hasFiniteIntegral_iff_ofReal p).2 (l.trans_lt (by simp))⟩,?_⟩
  --> ⊢ ∫ (x : α), f x ∂μ ≤ a
  rw [integral_eq_lintegral_of_nonneg_ae p m]
  --> ⊢ (∫⁻ (a : α), ENNReal.ofReal (f a) ∂μ).toReal ≤ a
  exact ENNReal.toReal_le_of_le_ofReal (ge_of_tendsto' hA fun n => (integral_nonneg (P n)).trans (K n)) l
lemma HI.of (h : ∫ x, f x ∂μ = a) (k : a ≠ 0) : HI μ f a := ⟨.of_integral_ne_zero (h ▸ k),h⟩
end
lemma dto {f : ℝ → ℝ} {a b x : ℝ} (h : HasDerivAt f a x) (e : a=b) : HasDerivAt f b x := h.congr_deriv e
def ee (k : Fin 3) : Space := EuclideanSpace.single k 1
@[simp] lemma ee_ap (k j) : ee k j = if j=k then 1 else 0 := by simp [ee]
lemma nsq (x : Space) : ‖x‖^2 = ∑ k, x k^2 := EuclideanSpace.real_norm_sq_eq x
lemma clm3 (l : Space →L[ℝ] ℝ) (x : Space) : l x = ∑ k, x k*l (ee k) := by
  have : x = ∑ k, x k • ee k := by ext j; simp
  conv_lhs => rw [this]
  simp
section
variable {E F : Type} [NormedAddCommGroup E] [NormedSpace ℝ E] [NormedAddCommGroup F] [NormedSpace ℝ F]
def dd (u : E → ℝ) (v x : E) := fderiv ℝ u x v
lemma dif {u : E → ℝ} (h : ContDiff ℝ ∞ u) (x) : HasFDerivAt u (fderiv ℝ u x) x := (h.differentiable (by simp) x).hasFDerivAt
lemma dsm {u : E → ℝ} (h : ContDiff ℝ ∞ u) (v) : ContDiff ℝ ∞ (dd u v) := (h.fderiv_right (by simp)).clm_apply contDiff_const
lemma dline {u : E → ℝ} (h : ContDiff ℝ ∞ u) (v x) : HasDerivAt (fun t : ℝ => u (x+t•v)) (dd u v x) 0 := (dif h x).hasLineDerivAt v
lemma lin0 (a b : ℝ) {s} : HasDerivAt (fun t => a+t*b) b s := (hasDerivAt_mul_const b).const_add a
lemma ddeq {u : E → ℝ} {w : F → ℝ} (h : ContDiff ℝ ∞ u) (k : ContDiff ℝ ∞ w) {v x v' x'} (e : ∀ t : ℝ, u (x+t•v) = w (x'+t•v')) : dd u v x = dd w v' x' :=
  (dline h v x).unique (by simpa only [e] using dline k v' x')
lemma ddmul {u w : E → ℝ} (h : ContDiff ℝ ∞ u) (k : ContDiff ℝ ∞ w) (v x) : dd (fun x => u x*w x) v x = dd u v x*w x+u x*dd w v x :=
  (dline (h.mul k) v x).unique (by simpa using (dline h v x).fun_mul (dline k v x))
structure Cc (u : E → ℝ) : Prop where
  s : ContDiff ℝ ∞ u
  k : HasCompactSupport u
lemma Cc.c {u : E → ℝ} (h : Cc u) : Continuous u := h.s.continuous
lemma Cc.d {u : E → ℝ} (h : Cc u) (v) : Cc (dd u v) := ⟨dsm h.s v,h.k.fderiv_apply ℝ v⟩
variable [FiniteDimensional ℝ E] [MeasureSpace E] [BorelSpace E] [(volume : Measure E).IsAddHaarMeasure]
lemma Cc.m {u f : E → ℝ} (h : Cc u) (k : Continuous f) : Integrable fun x => f x*u x := (k.mul h.c).integrable_of_hasCompactSupport h.k.mul_left
lemma Cc.q {u : E → ℝ} (h : Cc u) : Integrable fun x => u x^2 := by simpa [sq] using h.m h.c
lemma Cc.w {u f : E → ℝ} (h : Cc u) (k : Continuous f) : Integrable fun x => f x*u x^2 := by simpa [sq,mul_assoc] using h.m (k.mul h.c)
lemma Cc.z {u : E → ℝ} (h : Cc u) (v) : HI volume (dd u v) 0 := by
  refine ⟨(h.d v).c.integrable_of_hasCompactSupport (h.d v).k,?_⟩
  --> ⊢ ∫ (x : E), dd u v x = 0
  have := integral_mul_fderiv_eq_neg_fderiv_mul_of_integrable (μ:=volume) (f:=fun _ : E => (1:ℝ)) (g:=u) (v:=v) (by simp) ((h.d v).m continuous_const) (h.m continuous_const) (by simp) (fun x _ => (dif h.s x).differentiableAt)
  --> this : ∫ (x : E), 1 * (fderiv ℝ u x) v = -∫ (x : E), (fderiv ℝ (fun x => 1) x) v * u x
  simpa [dd] using this
lemma aene (B : E →L[ℝ] Space) (e : Fin 3 → E) (he : ∀ k, B (e k) = ee k) : ∀ᵐ x, B x ≠ 0 := by
  have := Measure.addHaar_submodule volume (LinearMap.ker B.toLinearMap) (fun h => by
    have : B (e 0) = 0 := LinearMap.congr_fun (LinearMap.ker_eq_top.1 h) (e 0)
    simpa [he] using congrArg (· 0) this)
  exact measure_eq_zero_iff_ae_notMem.1 this
lemma hardy (B : E →L[ℝ] Space) (e : Fin 3 → E) (he : ∀ k, B (e k) = ee k) {u : E → ℝ} (h : Cc u) :
    Integrable (fun x => (‖B x‖⁻¹*u x)^2) ∧ ∫ x, (‖B x‖⁻¹*u x)^2 ≤ 4*∑ k, ∫ x, dd u (e k) x^2 := by
  have hs := h.s
  --> hs : ContDiff ℝ ∞ u
  have I (ε : ℝ) (hε : 0<ε) : Integrable fun x => (‖B x‖^2+ε)⁻¹*u x^2 := h.w (by fun_prop (disch:=intros;/-> ε : ℝ;  hε : 0 < ε;  x✝ : E  ⊢ ‖B x✝‖ ^ 2 + ε ≠ 0 -/ positivity))
  have K (ε : ℝ) (hε : 0<ε) : ∫ x, (‖B x‖^2+ε)⁻¹*u x^2 ≤ 4*∑ k, ∫ x, dd u (e k) x^2 := by
    have c (k) : Cc fun x => B x k/(∑ j, B x j^2+ε)*u x*u x := ⟨by fun_prop (disch:=intros;positivity),h.k.mul_left⟩
    have d (k x) : dd (fun x => B x k/(∑ j, B x j^2+ε)*u x*u x) (e k) x = (‖B x‖^2+ε)⁻¹*u x^2-2*(B x k/(‖B x‖^2+ε)*u x)^2+2*(B x k/(‖B x‖^2+ε)*u x)*dd u (e k) x := (dline (c k).s (e k) x).unique (by
      --> k : Fin 3;  x : E
      --> ⊢ HasDerivAt (fun t => (B (x + t • e k)).ofLp k / (∑ j, (B (x + t • e k)).ofLp j ^ 2 + ε) * u (x + t • e k) * u (x + t • e k)) ((‖B x‖ ^ 2 + ε)⁻¹ * u x ^ 2 - 2 * ((B x).ofLp k / (‖B x‖ ^ 2 + ε) * u x) ^ 2 + 2 * ((B x).ofLp k / (‖B x‖ ^ 2 + ε) * u x) * dd u (e k) x) 0
      simp only [map_add,map_smul,he,PiLp.add_apply,PiLp.smul_apply,smul_eq_mul]
      --> ⊢ HasDerivAt (fun t => ((B x).ofLp k + t * (ee k).ofLp k) / (∑ x_1, ((B x).ofLp x_1 + t * (ee k).ofLp x_1) ^ 2 + ε) * u (x + t • e k) * u (x + t • e k)) … 0
      refine dto ((((lin0 _ _).fun_div ((HasDerivAt.fun_sum fun j _ => (lin0 _ _).fun_pow 2).add_const ε) (by positivity)).fun_mul (dline hs _ _)).fun_mul (dline hs _ _)) ?_
      simp [←nsq]; field_simp; /-> ⊢ u x * ((‖B x‖ ^ 2 + ε - (B x).ofLp k ^ 2 * 2) * u x + (‖B x‖ ^ 2 + ε) * (B x).ofLp k * dd u (e k) x + (‖B x‖ ^ 2 + ε) * (B x).ofLp k * dd u (e k) x) = u x * ((‖B x‖ ^ 2 + ε - (B x).ofLp k ^ 2 * 2) * u x + (‖B x‖ ^ 2 + ε) * (B x).ofLp k * 2 * dd u (e k) x) -/ ring)
    have := (hi (I ε hε)).le (((HI.su fun k => hi (h.d (e k)).q).mul 4).add ((HI.su fun k => (c k).z (e k)).mul 2)) fun x => by
      --> x : E
      --> ⊢ (‖B x‖ ^ 2 + ε)⁻¹ * u x ^ 2 ≤ 4 * ∑ i, dd u (e i) x ^ 2 + 2 * ∑ i, dd (fun x => (B x).ofLp i / (∑ j, (B x).ofLp j ^ 2 + ε) * u x * u x) (e i) x
      have a : ∑ k, (B x k/(‖B x‖^2+ε)*u x)^2 + ε*(u x/(‖B x‖^2+ε))^2 = (‖B x‖^2+ε)⁻¹*u x^2 := by
        simp only [nsq,Fin.sum_univ_three]; field_simp
      have b : 0 ≤ ∑ k, (B x k/(‖B x‖^2+ε)*u x+2*dd u (e k) x)^2+5*ε*(u x/(‖B x‖^2+ε))^2 := by positivity
      rw [Finset.sum_congr rfl fun k _ => d k x]; simp only [Fin.sum_univ_three] at a b ⊢; linear_combination b+5*a
    --> this : ∫ (x : E), (‖B x‖ ^ 2 + ε)⁻¹ * u x ^ 2 ≤ (4 * ∑ i, ∫ (x : E), dd u (e i) x ^ 2) + 2 * ∑ i, 0
    simpa using this
  refine fatou (fun n : ℕ => I (1/(n+1)) (by positivity)) (by intros; positivity) (fun n => K _ (by positivity)) tendsto_const_nhds ?_
  --> ⊢ ∀ᵐ (x : E), Tendsto (fun x_1 => (‖B x‖ ^ 2 + 1 / (↑x_1 + 1))⁻¹ * u x ^ 2) atTop (𝓝 ((‖B x‖⁻¹ * u x) ^ 2))
  filter_upwards [aene B e he] with x hx
  --> x : E;  hx : B x ≠ 0
  simpa [mul_pow] using (((tendsto_one_div_add_atTop_nhds_zero_nat (𝕜:=ℝ)).const_add (‖B x‖^2)).inv₀ (by simpa)).mul_const (u x^2)
end
end
noncomputable section
open MeasureTheory Real Set Filter Topology
open scoped ContDiff RealInnerProductSpace
set_option maxHeartbeats 1000000
lemma absP {V H : Type} [AddCommGroup V] [Module ℝ V] [NormedAddCommGroup H] [InnerProductSpace ℝ H] (ι Ω : V →ₗ[ℝ] H)
    (sy : ∀ u v, ⟪Ω u,ι v⟫ = ⟪Ω v,ι u⟫) (ps : ∀ u, 0 ≤ ⟪Ω u,ι u⟫) (P : ℕ → Submodule ℝ V) (mo : Monotone P) (fg : ∀ n, (P n).FG)
    (key : ∀ n : ℕ, ∀ p ∈ P (n+1), Ω p-((n+1)*(n+2):ℝ)•ι p ∈ (P n).map ι) (u : V) (h : ∀ p ∈ P 0, ⟪ι p,ι u⟫=0)
    (de : ∀ ε>0, ∃ n, ∃ p ∈ P n, ⟪ι (u-p),ι (u-p)⟫ ≤ ε) : 2*⟪ι u,ι u⟫ ≤ ⟪Ω u,ι u⟫ := by
  have K (n) : ∃ v, (∀ p ∈ P n, ⟪ι p,ι v⟫=0) ∧ u-v ∈ P n ∧ 2*(⟪ι u,ι u⟫-⟪ι v,ι v⟫) ≤ ⟪Ω u,ι u⟫-⟪Ω v,ι v⟫ := by
    induction n with
    --> ⊢ ∃ v, (∀ p ∈ P 0, ⟪ι p, ι v⟫ = 0) ∧ u - v ∈ P 0 ∧ 2 * (⟪ι u, ι u⟫ - ⟪ι v, ι v⟫) ≤ ⟪Ω u, ι u⟫ - ⟪Ω v, ι v⟫
    | zero => exact ⟨u,h,by simp,by simp⟩
    | succ n ih =>
      --> ih : ∃ v, (∀ p ∈ P n, ⟪ι p, ι v⟫ = 0) ∧ u - v ∈ P n ∧ 2 * (⟪ι u, ι u⟫ - ⟪ι v, ι v⟫) ≤ ⟪Ω u, ι u⟫ - ⟪Ω v, ι v⟫
      --> ⊢ ∃ v, (∀ p ∈ P (n + 1), ⟪ι p, ι v⟫ = 0) ∧ u - v ∈ P (n + 1) ∧ …
      obtain ⟨v,a,b,c⟩ := ih
      --> v : V;  a : ∀ p ∈ P n, ⟪ι p, ι v⟫ = 0;  b : u - v ∈ P n
      --> c : 2 * (⟪ι u, ι u⟫ - ⟪ι v, ι v⟫) ≤ ⟪Ω u, ι u⟫ - ⟪Ω v, ι v⟫
      have : FiniteDimensional ℝ ((P (n+1)).map ι) := Module.Finite.iff_fg.2 ((fg _).map ι)
      obtain ⟨_,⟨d,hd,rfl⟩,z⟩ := Submodule.HasOrthogonalProjection.exists_orthogonal (K:=(P (n+1)).map ι) (ι v)
      --> d : V;  hd : d ∈ ↑(P (n + 1));  z : ι v - ι d ∈ (Submodule.map ι (P (n + 1)))ᗮ
      have o (p) (hp : p ∈ P (n+1)) : ⟪ι p,ι (v-d)⟫=0 := by rw [map_sub]; /-> ⊢ ⟪ι p, ι v - ι d⟫ = 0 -/ exact z _ ⟨p,hp,rfl⟩
      refine ⟨v-d,o,by rw [←sub_add]; exact add_mem (mo n.le_succ b) hd,?_⟩
      --> ⊢ 2 * (⟪ι u, ι u⟫ - ⟪ι (v - d), ι (v - d)⟫) ≤ ⟪Ω u, ι u⟫ - ⟪Ω (v - d), ι (v - d)⟫
      obtain ⟨q,hq,e⟩ := key n d hd
      --> q : V;  hq : q ∈ ↑(P n);  e : ι q = Ω d - ((↑n + 1) * (↑n + 2)) • ι d
      have h1 := a q hq
      --> h1 : ⟪ι q, ι v⟫ = 0
      have h2 := o q (mo n.le_succ hq)
      --> h2 : ⟪ι q, ι (v - d)⟫ = 0
      have h3 := o d hd
      --> h3 : ⟪ι d, ι (v - d)⟫ = 0
      simp only [e,map_sub,inner_sub_left,inner_sub_right,real_inner_smul_left] at h1 h2 h3 ⊢
      --> h1 : ⟪Ω d, ι v⟫ - (↑n + 1) * (↑n + 2) * ⟪ι d, ι v⟫ = 0
      --> h2 : ⟪Ω d, ι v⟫ - (↑n + 1) * (↑n + 2) * ⟪ι d, ι v⟫ - (⟪Ω d, ι d⟫ - (↑n + 1) * (↑n + 2) * ⟪ι d, ι d⟫) = 0
      --> h3 : ⟪ι d, ι v⟫ - ⟪ι d, ι d⟫ = 0
      --> ⊢ 2 * (⟪ι u, ι u⟫ - (⟪ι v, ι v⟫ - ⟪ι d, ι v⟫ - (⟪ι v, ι d⟫ - ⟪ι d, ι d⟫))) ≤ ⟪Ω u, ι u⟫ - (⟪Ω v, ι v⟫ - ⟪Ω d, ι v⟫ - (⟪Ω v, ι d⟫ - ⟪Ω d, ι d⟫))
      have h4 : 0 ≤ (n*(n+3):ℝ)*⟪ι d,ι d⟫ := mul_nonneg (by positivity) real_inner_self_nonneg
      rw [sub_eq_zero] at h3; rw [h3] at h1 h2
      --> h1 : ⟪Ω d, ι v⟫ - (↑n + 1) * (↑n + 2) * ⟪ι d, ι d⟫ = 0
      --> h2 : ⟪Ω d, ι v⟫ - (↑n + 1) * (↑n + 2) * ⟪ι d, ι d⟫ - (⟪Ω d, ι d⟫ - (↑n + 1) * (↑n + 2) * ⟪ι d, ι d⟫) = 0
      --> h3 : ⟪ι d, ι v⟫ = ⟪ι d, ι d⟫
      linarith [sy v d,real_inner_comm (ι v) (ι d)]
  refine le_of_forall_pos_le_add fun ε hε => ?_
  --> ε : ℝ;  hε : 0 < ε  ⊢ 2 * ⟪ι u, ι u⟫ ≤ ⟪Ω u, ι u⟫ + ε
  obtain ⟨n,p,hp,e⟩ := de (ε/2) (by positivity)
  --> n : ℕ;  p : V;  hp : p ∈ P n;  e : ⟪ι (u - p), ι (u - p)⟫ ≤ ε / 2
  obtain ⟨v,a,b,c⟩ := K n
  --> v : V;  a : ∀ p ∈ P n, ⟪ι p, ι v⟫ = 0;  b : u - v ∈ P n
  --> c : 2 * (⟪ι u, ι u⟫ - ⟪ι v, ι v⟫) ≤ ⟪Ω u, ι u⟫ - ⟪Ω v, ι v⟫
  have := a _ (sub_mem b hp)
  --> this : ⟪ι (u - v - p), ι v⟫ = 0
  rw [show u-p=(u-v-p)+v by abel,map_add,real_inner_add_add_self] at e
  --> e : ⟪ι (u - v - p), ι (u - v - p)⟫ + 2 * ⟪ι (u - v - p), ι v⟫ + ⟪ι v, ι v⟫ ≤ ε / 2
  linarith [ps v,real_inner_self_nonneg (x:=ι (u-v-p))]
abbrev Sp := Metric.sphere (0:Space) 1
def s0 : Measure Sp := (volume : Measure Space).toSphere
instance : IsFiniteMeasure s0 := by unfold s0; infer_instance
instance : NeZero s0 := ⟨Measure.toSphere_ne_zero _⟩
def sg : Measure Sp := (s0 univ)⁻¹ • s0
instance : IsProbabilityMeasure sg := by unfold sg; infer_instance
def av (f : Sp → ℝ) := ∫ x, f x ∂sg
lemma hav (f : Sp → ℝ) (h : Continuous f := by fun_prop) : HI sg f (av f) := hi (h.integrable_of_hasCompactSupport (.of_compactSpace _))
lemma hco (c : ℝ) : HI sg (fun _ => c) c := ⟨by simp,by simp⟩
lemma sp1 (x : Sp) : x.1 0^2+x.1 1^2+x.1 2^2=1 := by simpa [Fin.sum_univ_three] using (nsq x).symm
lemma avd {f g : ℝ → Sp → ℝ} (hf : ∀ t, Continuous (f t)) (hg : Continuous fun p : ℝ×Sp => g p.1 p.2) (h : ∀ t x, HasDerivAt (f · x) (g t x) t) (t) :
    HasDerivAt (fun t => av (f t)) (av (g t)) t := by
  obtain ⟨C,hC⟩ := ((isCompact_closedBall t 1).prod (isCompact_univ (X:=Sp))).exists_bound_of_continuousOn hg.continuousOn
  --> C : ℝ;  hC : ∀ x ∈ Metric.closedBall t 1 ×ˢ univ, ‖g x.1 x.2‖ ≤ C
  exact (hasDerivAt_integral_of_dominated_loc_of_deriv_le (bound:=fun _ => C) (Metric.closedBall_mem_nhds t one_pos) (.of_forall fun t => (hf t).aestronglyMeasurable) (hav _ (hf t)).i
    (hg.comp (Continuous.prodMk_right t)).aestronglyMeasurable (.of_forall fun x s hs => hC (s,x) ⟨hs,trivial⟩) (by simp) (.of_forall fun x s _ => h s x)).2
lemma polar : ∃ c>0, ∀ f : Space → ℝ, Integrable f → HI (volume.restrict (Ioi 0)) (fun r : ℝ => r^2*av fun x => f (r•x.1)) (c*∫ x, f x) := by
  refine ⟨((s0 univ)⁻¹).toReal,ENNReal.toReal_pos (by simp) (by simp [NeZero.ne]),fun f hf => ?_⟩
  --> f : Space → ℝ;  hf : Integrable f volume
  --> ⊢ HI (volume.restrict (Ioi 0)) … ((s0 univ)⁻¹.toReal * ∫ (x : Space), f x)
  have m := (volume : Measure Space).measurePreserving_homeomorphUnitSphereProd
  --> m : MeasurePreserving (⇑(homeomorphUnitSphereProd Space)) (Measure.comap Subtype.val volume) (volume.toSphere.prod (Measure.volumeIoiPow (Module.finrank ℝ Space - 1)))
  let g (p : Sp×Ioi (0:ℝ)) := f (p.2.1•p.1.1)
  have e (x) : g (homeomorphUnitSphereProd Space x) = f x := by
    have : x.1 ≠ 0 := x.2
    simp [g,smul_smul,this]
  have i := (m.integrable_comp_emb (g:=g) (Homeomorph.measurableEmbedding _)).1 (by
    --> ⊢ Integrable (g ∘ ⇑(homeomorphUnitSphereProd Space)) (Measure.comap Subtype.val volume)
    simp only [Function.comp_def,e]; /-> ⊢ Integrable (fun x => f ↑x) (Measure.comap Subtype.val volume) -/ exact (integrableOn_iff_comap_subtypeVal (by simp)).1 hf.integrableOn)
  --> i : Integrable g (volume.toSphere.prod (Measure.volumeIoiPow (Module.finrank ℝ Space - 1)))
  have j := m.integral_comp (Homeomorph.measurableEmbedding _) g
  --> j : ∫ (x : ↑{0}ᶜ), g ((homeomorphUnitSphereProd Space) x) ∂Measure.comap Subtype.val volume = ∫ (y : ↑(Metric.sphere 0 1) × ↑(Ioi 0)), g y ∂volume.toSphere.prod (Measure.volumeIoiPow (Module.finrank ℝ Space - 1))
  simp only [e] at j
  --> j : ∫ (x : ↑{0}ᶜ), f ↑x ∂Measure.comap Subtype.val volume = …
  rw [integral_subtype_comap (by simp),restrict_compl_singleton,integral_prod_symm _ i] at j
  --> j : ∫ (x : Space), f x = ∫ (y : ↑(Ioi 0)), ∫ (x : ↑Sp), g (x, y) ∂volume.toSphere ∂Measure.volumeIoiPow (Module.finrank ℝ Space - 1)
  have i := i.integral_prod_right
  --> i : Integrable (fun y => ∫ (x : ↑Sp), g (x, y) ∂volume.toSphere) …
  rw [Measure.volumeIoiPow] at i j
  --> j : ∫ (x : Space), f x = ∫ (y : ↑(Ioi 0)), … ∂(Measure.comap Subtype.val volume).withDensity fun r => ENNReal.ofReal (↑r ^ (Module.finrank ℝ Space - 1))
  --> i : Integrable … ((Measure.comap Subtype.val volume).withDensity fun r => ENNReal.ofReal (↑r ^ (Module.finrank ℝ Space - 1)))
  rw [integrable_withDensity_iff_integrable_smul' (by fun_prop) (by simp)] at i
  --> i : Integrable (fun x => (ENNReal.ofReal (↑x ^ (Module.finrank ℝ Space - 1))).toReal • ∫ (x_1 : ↑Sp), g (x_1, x) ∂volume.toSphere) (Measure.comap Subtype.val volume)
  rw [integral_withDensity_eq_integral_toReal_smul (by fun_prop) (by simp)] at j
  --> j : ∫ (x : Space), f x = ∫ (x : ↑(Ioi 0)), (ENNReal.ofReal (↑x ^ (Module.finrank ℝ Space - 1))).toReal • ∫ (x_1 : ↑Sp), g (x_1, x) ∂volume.toSphere ∂Measure.comap Subtype.val volume
  have : HI (volume.restrict (Ioi 0)) (fun r : ℝ => r^2*∫ x, f (r•x.1) ∂s0) (∫ x, f x) := by
    constructor
    --> ⊢ Integrable (fun r => r ^ 2 * ∫ (x : ↑Sp), f (r • ↑x) ∂s0) (volume.restrict (Ioi 0))
    · apply (integrableOn_iff_comap_subtypeVal measurableSet_Ioi).2
      --> ⊢ Integrable ((fun r => r ^ 2 * ∫ (x : ↑Sp), f (r • ↑x) ∂s0) ∘ Subtype.val) (Measure.comap Subtype.val volume)
      simpa [g,s0,Function.comp_def,sq_nonneg] using i
    --> ⊢ ∫ (x : ℝ) in Ioi 0, x ^ 2 * ∫ (x_1 : ↑Sp), f (x • ↑x_1) ∂s0 = ∫ (x : Space), f x
    · rw [j,←integral_subtype_comap measurableSet_Ioi]; /-> ⊢ ∫ (x : ↑(Ioi 0)), ↑x ^ 2 * ∫ (x_1 : ↑Sp), f (↑x • ↑x_1) ∂s0 ∂Measure.comap Subtype.val volume = ∫ (x : ↑(Ioi 0)), (ENNReal.ofReal (↑x ^ (Module.finrank ℝ Space - 1))).toReal • ∫ (x_1 : ↑Sp), g (x_1, x) ∂volume.toSphere ∂Measure.comap Subtype.val volume -/ simp [g,s0,sq_nonneg]
  exact (this.mul _).to fun r => by simp only [av,sg,integral_smul_measure,smul_eq_mul]; /-> r : ℝ  ⊢ r ^ 2 * ((s0 univ)⁻¹.toReal * ∫ (x : ↑Sp), f (r • ↑x) ∂s0) = (s0 univ)⁻¹.toReal * (r ^ 2 * ∫ (x : ↑Sp), f (r • ↑x) ∂s0) -/ ring
lemma avrot (R : Space ≃ₗᵢ[ℝ] Space) (f : Space → ℝ) (hf : Continuous f) : av (fun x => f (R x)) = av (fun x => f x) := …  -- left out, as it's proved elsewhere
def LL (k : Fin 3) (u : Space → ℝ) (x : Space) := x k*dd u (ee (k+1)) x-x (k+1)*dd u (ee k) x
lemma LLs (k) {u} (h : ContDiff ℝ ∞ u) : ContDiff ℝ ∞ (LL k u) := by have := dsm h; unfold LL; /-> this : ∀ (v : Space), ContDiff ℝ ∞ (dd u v)  ⊢ ContDiff ℝ ∞ fun x => x.ofLp k * dd u (ee (k + 1)) x - x.ofLp (k + 1) * dd u (ee k) x -/ fun_prop
lemma avL (k) {u} (h : ContDiff ℝ ∞ u) : av (fun x => LL k u x) = 0 := by
  let R (t : ℝ) (x : Space) := x+((cos t-1)*x k-sin t*x (k+1))•ee k+(sin t*x k+(cos t-1)*x (k+1))•ee (k+1)
  have c := h.continuous
  --> c : Continuous u
  have c' := h.continuous_fderiv (by simp)
  --> c' : Continuous (fderiv ℝ u)
  have e (t) : av (fun x => u (R t x)) = av (fun x => u x) :=
    avrot (LinearIsometry.toLinearIsometryEquiv ⟨⟨⟨R t,by intros; simp [R]; module⟩,by intros; simp [R]; module⟩,fun x => by
      --> t : ℝ;  x : Space  ⊢ ‖{ toFun := R t, map_add' := ⋯, map_smul' := ⋯ } x‖ = ‖x‖
      rw [←sq_eq_sq₀ (norm_nonneg _) (norm_nonneg _),nsq,nsq]
      --> ⊢ ∑ k_1, ({ toFun := R t, map_add' := ⋯, map_smul' := ⋯ } x).ofLp k_1 ^ 2 = ∑ k, x.ofLp k ^ 2
      fin_cases k <;> simp [R,Fin.sum_univ_three] <;> ring_nf <;> rw [sin_sq] <;> ring⟩ rfl) u c
  have := avd (f:=fun t x => u (R t x)) (by simp only [R]; intro; fun_prop) (g:=fun t x => fderiv ℝ u (R t x) ((-sin t*x.1 k-cos t*x.1 (k+1))•ee k+(cos t*x.1 k+ -sin t*x.1 (k+1))•ee (k+1))) (by simp only [R]; /-> ⊢ Continuous fun p => (fderiv ℝ u (↑p.2 + ((cos p.1 - 1) * (↑p.2).ofLp k - sin p.1 * (↑p.2).ofLp (k + 1)) • ee k + (sin p.1 * (↑p.2).ofLp k + (cos p.1 - 1) * (↑p.2).ofLp (k + 1)) • ee (k + 1))) ((-sin p.1 * (↑p.2).ofLp k - cos p.1 * (↑p.2).ofLp (k + 1)) • ee k + (cos p.1 * (↑p.2).ofLp k + -sin p.1 * (↑p.2).ofLp (k + 1)) • ee (k + 1)) -/ fun_prop)
    (fun t x => (dif h _).comp_hasDerivAt t (((((((hasDerivAt_cos t).sub_const 1).mul_const _).fun_sub ((hasDerivAt_sin t).mul_const _)).smul_const _).const_add _).fun_add ((((hasDerivAt_sin t).mul_const _).fun_add (((hasDerivAt_cos t).sub_const 1).mul_const _)).smul_const _))) 0
  --> this : HasDerivAt (fun t => av fun x => u (R t ↑x)) (av fun x => (fderiv ℝ u (R 0 ↑x)) ((-sin 0 * (↑x).ofLp k - cos 0 * (↑x).ofLp (k + 1)) • ee k + (cos 0 * (↑x).ofLp k + -sin 0 * (↑x).ofLp (k + 1)) • ee (k + 1))) 0
  simp only [e] at this
  --> this : HasDerivAt (fun t => av fun x => u ↑x) … 0
  rw [←this.unique (hasDerivAt_const _ _)]; congr; ext x; simp [R,LL,dd]; /-> x : ↑Sp  ⊢ (↑x).ofLp k * (fderiv ℝ u ↑x) (ee (k + 1)) - (↑x).ofLp (k + 1) * (fderiv ℝ u ↑x) (ee k) = -((↑x).ofLp (k + 1) * (fderiv ℝ u ↑x) (ee k)) + (↑x).ofLp k * (fderiv ℝ u ↑x) (ee (k + 1)) -/ ring
def Sm : Submodule ℝ (Space → ℝ) where
  carrier := {u | ContDiff ℝ ∞ u}
  add_mem' := fun {u v} (a : ContDiff ℝ ∞ u) (b : ContDiff ℝ ∞ v) => a.add b
  zero_mem' := (contDiff_const : ContDiff ℝ ∞ fun _ : Space => (0:ℝ))
  smul_mem' c u (h : ContDiff ℝ ∞ u) := ContDiff.const_smul c h
lemma Ss (u : Sm) : ContDiff ℝ ∞ u.1 := u.2
@[fun_prop] lemma Sc (u : Sm) : Continuous u.1 := (Ss u).continuous
def Lm (k : Fin 3) : Sm →ₗ[ℝ] Sm where
  toFun u := ⟨LL k u,LLs k u.2⟩
  map_add' u v := by ext x; simp [LL,dd,((dif u.2 x).add (dif v.2 x)).fderiv]; /-> x : Space  ⊢ x.ofLp k * ((fderiv ℝ (↑u) x) (ee (k + 1)) + (fderiv ℝ (↑v) x) (ee (k + 1))) - x.ofLp (k + 1) * ((fderiv ℝ (↑u) x) (ee k) + (fderiv ℝ (↑v) x) (ee k)) = x.ofLp k * (fderiv ℝ (↑u) x) (ee (k + 1)) - x.ofLp (k + 1) * (fderiv ℝ (↑u) x) (ee k) + (x.ofLp k * (fderiv ℝ (↑v) x) (ee (k + 1)) - x.ofLp (k + 1) * (fderiv ℝ (↑v) x) (ee k)) -/ ring
  map_smul' c u := by ext x; simp [LL,dd,((dif u.2 x).const_smul c).fderiv]; /-> x : Space  ⊢ x.ofLp k * (c * (fderiv ℝ (↑u) x) (ee (k + 1))) - x.ofLp (k + 1) * (c * (fderiv ℝ (↑u) x) (ee k)) = c * (x.ofLp k * (fderiv ℝ (↑u) x) (ee (k + 1)) - x.ofLp (k + 1) * (fderiv ℝ (↑u) x) (ee k)) -/ ring
lemma Lm_ap (k u) : (Lm k u).1 = LL k u := rfl
def rs : Sm →ₗ[ℝ] C(Sp,ℝ) := ⟨⟨fun u => ⟨fun x => u.1 x,by fun_prop⟩,fun _ _ => rfl⟩,fun _ _ => rfl⟩
@[simp] lemma rs_ap (u x) : rs u x = u.1 x := rfl
def io : Sm →ₗ[ℝ] Lp ℝ 2 sg := (ContinuousMap.toLp 2 sg ℝ).toLinearMap ∘ₗ rs
lemma ioi (u v : Sm) : HI sg (fun x => u.1 x*v.1 x) ⟪io u,io v⟫ := (hav _).val (by simp [io,ContinuousMap.inner_toLp,av,mul_comm])
lemma Lsk (k u v) : ⟪io (Lm k u),io v⟫ = -⟪io u,io (Lm k v)⟫ := by
  rw [eq_neg_iff_add_eq_zero,←((ioi _ _).add (ioi _ _)).e,←avL k ((Ss u).mul (Ss v)),av]
  --> ⊢ ∫ (x : ↑Sp), ↑((Lm k) u) ↑x * ↑v ↑x + ↑u ↑x * ↑((Lm k) v) ↑x ∂sg = ∫ (x : ↑Sp), LL k (fun x => ↑u x * ↑v x) ↑x ∂sg
  congr; ext x; simp only [Lm_ap,LL,ddmul u.2 v.2]; /-> x : ↑Sp  ⊢ ((↑x).ofLp k * dd (↑u) (ee (k + 1)) ↑x - (↑x).ofLp (k + 1) * dd (↑u) (ee k) ↑x) * ↑v ↑x + ↑u ↑x * ((↑x).ofLp k * dd (↑v) (ee (k + 1)) ↑x - (↑x).ofLp (k + 1) * dd (↑v) (ee k) ↑x) = (↑x).ofLp k * (dd (↑u) (ee (k + 1)) ↑x * ↑v ↑x + ↑u ↑x * dd (↑v) (ee (k + 1)) ↑x) - (↑x).ofLp (k + 1) * (dd (↑u) (ee k) ↑x * ↑v ↑x + ↑u ↑x * dd (↑v) (ee k) ↑x) -/ ring
def mo (a b c : ℕ) : Sm := ⟨fun x => x 0^a*x 1^b*x 2^c,by show ContDiff ℝ ∞ _; /-> ⊢ ContDiff ℝ ∞ fun x => x.ofLp 0 ^ a * x.ofLp 1 ^ b * x.ofLp 2 ^ c -/ fun_prop⟩
lemma mod' (a b c v x) : dd (mo a b c).1 v x = a*v 0*(mo (a-1) b c).1 x+b*v 1*(mo a (b-1) c).1 x+c*v 2*(mo a b (c-1)).1 x :=
  (dline (Ss _) v x).unique (dto ((((lin0 (x 0) (v 0)).fun_pow a).fun_mul ((lin0 (x 1) (v 1)).fun_pow b)).fun_mul ((lin0 (x 2) (v 2)).fun_pow c)) (by simp [mo]; /-> ⊢ (↑a * x.ofLp 0 ^ (a - 1) * v.ofLp 0 * x.ofLp 1 ^ b + x.ofLp 0 ^ a * (↑b * x.ofLp 1 ^ (b - 1) * v.ofLp 1)) * x.ofLp 2 ^ c + x.ofLp 0 ^ a * x.ofLp 1 ^ b * (↑c * x.ofLp 2 ^ (c - 1) * v.ofLp 2) = ↑a * v.ofLp 0 * (x.ofLp 0 ^ (a - 1) * x.ofLp 1 ^ b * x.ofLp 2 ^ c) + ↑b * v.ofLp 1 * (x.ofLp 0 ^ a * x.ofLp 1 ^ (b - 1) * x.ofLp 2 ^ c) + ↑c * v.ofLp 2 * (x.ofLp 0 ^ a * x.ofLp 1 ^ b * x.ofLp 2 ^ (c - 1)) -/ ring))
lemma Lmo (a b c : ℕ) : Lm 0 (mo a b c) = (b:ℝ)•mo (a+1) (b-1) c-(a:ℝ)•mo (a-1) (b+1) c ∧ Lm 1 (mo a b c) = (c:ℝ)•mo a (b+1) (c-1)-(b:ℝ)•mo a (b-1) (c+1) ∧ Lm 2 (mo a b c) = (a:ℝ)•mo (a-1) b (c+1)-(c:ℝ)•mo (a+1) b (c-1) := by
  refine ⟨?_,?_,?_⟩ <;> ext x <;> simp only [Lm_ap,LL,mod'] <;> simp [mo] <;> ring
def Om : Sm →ₗ[ℝ] Lp ℝ 2 sg := io ∘ₗ (-∑ k, Lm k ∘ₗ Lm k)
lemma Omi (u v) : ⟪Om u,io v⟫ = ∑ k, ⟪io (Lm k u),io (Lm k v)⟫ := by simp [Om,sum_inner,Lsk _ (Lm _ u)]
lemma Omo (a b c : ℕ) : Om (mo a b c) = io (((a+b+c)*(a+b+c+1):ℝ)•mo a b c-((a*(a-1:ℕ):ℝ)•mo (a-1-1) b c+(b*(b-1:ℕ):ℝ)•mo a (b-1-1) c+(c*(c-1:ℕ):ℝ)•mo a b (c-1-1))) := by
  refine congrArg (ContinuousMap.toLp 2 sg ℝ) (?_ : rs _ = rs _)
  --> ⊢ rs ((-∑ k, Lm k ∘ₗ Lm k) (mo a b c)) = rs …
  ext x
  --> x : ↑Sp  ⊢ (rs ((-∑ k, Lm k ∘ₗ Lm k) (mo a b c))) x = (rs …) x
  rw [rs_ap,rs_ap]
  --> ⊢ ↑((-∑ k, Lm k ∘ₗ Lm k) (mo a b c)) ↑x = ↑… ↑x
  simp only [Fin.sum_univ_three,LinearMap.neg_apply,LinearMap.add_apply,LinearMap.comp_apply,Lmo,map_sub,map_smul]
  simp only [Submodule.coe_neg,Submodule.coe_add,Submodule.coe_sub,Submodule.coe_smul,Pi.neg_apply,Pi.add_apply,Pi.sub_apply,Pi.smul_apply,smul_eq_mul,mo]
  rw [←mul_one ((a*(a-1:ℕ):ℝ)*_+_+_)]
  conv_rhs => arg 2; rw [←sp1 x]
  rcases a with _|_|a <;> rcases b with _|_|b <;> rcases c with _|_|c <;> simp only [Nat.add_sub_cancel,Nat.zero_sub] <;> push_cast <;> ring
def Po (n : ℕ) := Submodule.span ℝ ((fun p : ℕ×ℕ×ℕ => mo p.1 p.2.1 p.2.2) '' {p | p.1+p.2.1+p.2.2 ≤ n})
lemma Pom {a b c n} (h : a+b+c ≤ n) : mo a b c ∈ Po n := Submodule.subset_span ⟨(a,b,c),h,rfl⟩
lemma Pmo : Monotone Po := fun _ _ h => Submodule.span_mono (image_mono fun _ k => le_trans k h)
lemma sph0 (u : Sm) (h : av (fun x => u.1 x)=0) : 2*⟪io u,io u⟫ ≤ ⟪Om u,io u⟫ := by
  apply absP io Om (by simp [Omi,real_inner_comm]) (fun u => by rw [Omi]; exact Finset.sum_nonneg fun _ _ => real_inner_self_nonneg) Po Pmo
  --> ⊢ ∀ (n : ℕ), (Po n).FG
  · exact fun n => Submodule.fg_span (((finite_Iic (n,n,n)).subset (by rintro ⟨a,b,c⟩; simp; omega)).image _)
  --> ⊢ ∀ (n : ℕ), ∀ p ∈ Po (n + 1), Om p - ((↑n + 1) * (↑n + 2)) • io p ∈ Submodule.map io (Po n)
  · intro n
    --> n : ℕ
    show Po (n+1) ≤ ((Po n).map io).comap (Om-((n+1)*(n+2):ℝ)•io)
    apply Submodule.span_le.2
    --> ⊢ (fun p => mo p.1 p.2.1 p.2.2) '' {p | p.1 + p.2.1 + p.2.2 ≤ n + 1} ⊆ ↑(Submodule.comap (Om - ((↑n + 1) * (↑n + 2)) • io) (Submodule.map io (Po n)))
    rintro _ ⟨⟨a,b,c⟩,(h : a+b+c ≤ n+1),rfl⟩
    --> a b c : ℕ;  h : a + b + c ≤ n + 1  ⊢ (fun p => mo p.1 p.2.1 p.2.2) (a, b, c) ∈ …
    show Om (mo a b c)-((n+1)*(n+2):ℝ)•io (mo a b c) ∈ (Po n).map io
    rw [Omo,←map_smul,←map_sub,sub_right_comm,←sub_smul (R:=ℝ) _ _ (mo a b c)]
    --> ⊢ io (((↑a + ↑b + ↑c) * (↑a + ↑b + ↑c + 1) - (↑n + 1) * (↑n + 2)) • mo a b c - ((↑a * ↑(a - 1)) • mo (a - 1 - 1) b c + (↑b * ↑(b - 1)) • mo a (b - 1 - 1) c + (↑c * ↑(c - 1)) • mo a b (c - 1 - 1))) ∈ Submodule.map io (Po n)
    have K (r : ℝ) (a b c) (h : n<a+b+c → r=0) : r•mo a b c ∈ Po n := by
      by_cases k : n<a+b+c
      --> k : n < a + b + c
      · simp [h k]
      --> k : ¬n < a + b + c
      · exact Submodule.smul_mem _ _ (Pom (by omega))
    refine Submodule.mem_map_of_mem (sub_mem ?_ (add_mem (add_mem ?_ ?_) ?_)) <;> refine K _ _ _ _ fun k => ?_
    --> k : n < a + b + c  ⊢ (↑a + ↑b + ↑c) * (↑a + ↑b + ↑c + 1) - (↑n + 1) * (↑n + 2) = 0
    · rw [show (a+b+c:ℝ)=n+1 by norm_cast; omega]; /-> ⊢ (↑n + 1) * (↑n + 1 + 1) - (↑n + 1) * (↑n + 2) = 0 -/ ring
    --> k : n < a - 1 - 1 + b + c  ⊢ ↑a * ↑(a - 1) = 0
    all_goals simp; omega
  --> ⊢ ∀ p ∈ Po 0, ⟪io p, io u⟫ = 0
  · intro p hp
    --> p : ↥Sm;  hp : p ∈ Po 0
    induction hp using Submodule.span_induction with
    | mem p hp =>
      --> hp : p ∈ (fun p => mo p.1 p.2.1 p.2.2) '' {p | p.1 + p.2.1 + p.2.2 ≤ 0}
      obtain ⟨⟨a,b,c⟩,k,rfl⟩ := hp
      --> a b c : ℕ;  k : (a, b, c) ∈ {p | p.1 + p.2.1 + p.2.2 ≤ 0}
      --> ⊢ ⟪io ((fun p => mo p.1 p.2.1 p.2.2) (a, b, c)), io u⟫ = 0
      simp at k; rw [←(ioi _ _).e]; /-> k : (a = 0 ∧ b = 0) ∧ c = 0  ⊢ ∫ (x : ↑Sp), ↑((fun p => mo p.1 p.2.1 p.2.2) (a, b, c)) ↑x * ↑u ↑x ∂sg = 0 -/ simpa [mo,k,av] using h
    --> ⊢ ⟪io 0, io u⟫ = 0
    | zero => simp
    --> hx✝ : x✝ ∈ Submodule.span ℝ ((fun p => mo p.1 p.2.1 p.2.2) '' {p | p.1 + p.2.1 + p.2.2 ≤ 0})
    --> hy✝ : y✝ ∈ Submodule.span ℝ ((fun p => mo p.1 p.2.1 p.2.2) '' {p | p.1 + p.2.1 + p.2.2 ≤ 0})
    --> a : ⟪io x✝, io u⟫ = 0;  b : ⟪io y✝, io u⟫ = 0  ⊢ ⟪io (x✝ + y✝), io u⟫ = 0
    | add _ _ _ _ a b => simp only [map_add,inner_add_left,a,b,add_zero]
    --> a✝ : ℝ;  hx✝ : x✝ ∈ Submodule.span ℝ ((fun p => mo p.1 p.2.1 p.2.2) '' {p | p.1 + p.2.1 + p.2.2 ≤ 0})
    --> a : ⟪io x✝, io u⟫ = 0  ⊢ ⟪io (a✝ • x✝), io u⟫ = 0
    | smul _ _ _ a => simp only [map_smul,real_inner_smul_left,a,mul_zero]
  --> ⊢ ∀ ε > 0, ∃ n, ∃ p ∈ Po n, ⟪io (u - p), io (u - p)⟫ ≤ ε
  · intro ε hε
    --> ε : ℝ;  hε : ε > 0
    let φ : MvPolynomial (Fin 3) ℝ →ₐ[ℝ] C(Sp,ℝ) := MvPolynomial.aeval fun i => ⟨fun x => x.1 i,by fun_prop⟩
    obtain ⟨⟨_,q,rfl⟩,hq⟩ := ContinuousMap.exists_mem_subalgebra_near_continuous_of_separatesPoints φ.range (fun x y h => by
      --> x y : ↑Sp;  h : x ≠ y  ⊢ ∃ f ∈ (fun f => ⇑f) '' ↑φ.range, f x ≠ f y
      contrapose! h; ext i; simpa [φ] using h _ ⟨_,⟨.X i,rfl⟩,rfl⟩) (fun x => u.1 x) (by fun_prop) √ε (by positivity)
    --> q : MvPolynomial (Fin 3) ℝ;  hq : ∀ (x : ↑Sp), ‖↑⟨φ.toRingHom q, ⋯⟩ x - ↑u ↑x‖ < √ε
    have : ∀ q, ∃ n, ∃ p ∈ Po n, rs p = φ q := fun q => by
      --> hq : ∀ (x : ↑Sp), ‖↑⟨φ.toRingHom q✝, ⋯⟩ x - ↑u ↑x‖ < √ε  ⊢ ∃ n, ∃ p ∈ Po n, rs p = φ q
      induction q using MvPolynomial.induction_on' with
      --> hq : ∀ (x : ↑Sp), ‖↑⟨φ.toRingHom q, ⋯⟩ x - ↑u ↑x‖ < √ε;  d : Fin 3 →₀ ℕ;  a : ℝ
      --> ⊢ ∃ n, ∃ p ∈ Po n, rs p = φ ((MvPolynomial.monomial d) a)
      | monomial d a => exact ⟨_,a•mo (d 0) (d 1) (d 2),Submodule.smul_mem _ _ (Pom le_rfl),by ext x; /-> x : ↑Sp  ⊢ (rs (a • mo (d 0) (d 1) (d 2))) x = (φ ((MvPolynomial.monomial d) a)) x -/ simp [φ,mo,MvPolynomial.aeval_monomial,Fin.prod_univ_three]⟩
      | add _ _ a b =>
        --> hq : ∀ (x : ↑Sp), ‖↑⟨φ.toRingHom q, ⋯⟩ x - ↑u ↑x‖ < √ε;  a : ∃ n, ∃ p ∈ Po n, rs p = φ p✝
        --> b : ∃ n, ∃ p ∈ Po n, rs p = φ q✝  ⊢ ∃ n, ∃ p ∈ Po n, rs p = φ (p✝ + q✝)
        obtain ⟨n,p,a,e⟩ := a; obtain ⟨m,q,b,f⟩ := b
        --> hq : ∀ (x : ↑Sp), ‖↑⟨φ.toRingHom q✝¹, ⋯⟩ x - ↑u ↑x‖ < √ε;  n : ℕ;  p : ↥Sm;  a : p ∈ Po n
        --> e : rs p = φ p✝;  m : ℕ;  q : ↥Sm;  b : q ∈ Po m;  f : rs q = φ q✝
        exact ⟨n+m,p+q,add_mem (Pmo (by omega) a) (Pmo (by omega) b),by simp [e,f]⟩
    obtain ⟨n,p,a,e⟩ := this q
    --> n : ℕ;  p : ↥Sm;  a : p ∈ Po n;  e : rs p = φ q
    refine ⟨n,p,a,(ioi _ _).le (hco ε) fun x => ?_⟩
    --> x : ↑Sp  ⊢ ↑(u - p) ↑x * ↑(u - p) ↑x ≤ ε
    have : |φ q x-u.1 x| < √ε := hq x
    rw [←e,lt_sqrt (abs_nonneg _)] at this; simp at this ⊢; /-> this : (↑p ↑x - ↑u ↑x) ^ 2 < ε  ⊢ (↑u ↑x - ↑p ↑x) * (↑u ↑x - ↑p ↑x) ≤ ε -/ linarith
lemma sph {u : Space → ℝ} (h : ContDiff ℝ ∞ u) : 2*(av (fun x => u x^2)-av (fun x => u x)^2) ≤ av fun x => ∑ k, LL k u x^2 := by
  have c := h.continuous
  --> c : Continuous u
  set m := av fun x => u x
  --> ⊢ 2 * ((av fun x => u ↑x ^ 2) - m ^ 2) ≤ av fun x => ∑ k, LL k u ↑x ^ 2
  have a : HI sg _ m := hav fun x => u x
  --> a : HI sg (fun x => u ↑x) m
  have := sph0 ⟨fun x => u x-m,h.sub contDiff_const⟩ ((a.sub (hco m)).e.trans (sub_self _))
  --> this : 2 * ⟪io ⟨fun x => u x - m, ⋯⟩, io ⟨fun x => u x - m, ⋯⟩⟫ ≤ ⟪Om ⟨fun x => u x - m, ⋯⟩, io ⟨fun x => u x - m, ⋯⟩⟫
  rw [Omi,←(HI.su fun k => ioi _ _).e,←(ioi _ _).e,((((hav fun x => u x^2).sub (a.mul (2*m))).add (hco (m^2))).to (fun x => by dsimp; ring)).e] at this
  --> this : 2 * ((av fun x => u ↑x ^ 2) - 2 * m * m + m ^ 2) ≤ ∫ (x : ↑Sp), ∑ i, ↑((Lm i) ⟨fun x => u x - m, ⋯⟩) ↑x * ↑((Lm i) ⟨fun x => u x - m, ⋯⟩) ↑x ∂sg
  refine le_trans (by linarith) (this.trans_eq ?_)
  --> ⊢ ∫ (x : ↑Sp), ∑ i, ↑((Lm i) ⟨fun x => u x - m, ⋯⟩) ↑x * ↑((Lm i) ⟨fun x => u x - m, ⋯⟩) ↑x ∂sg = av fun x => ∑ k, LL k u ↑x ^ 2
  simp [av,Lm_ap,LL,dd,fderiv_sub_const,sq]
end
noncomputable section
open MeasureTheory Real Set Filter Topology
open scoped ContDiff RealInnerProductSpace
set_option maxHeartbeats 1000000
lemma rad {f : Space → ℝ} (hf : Integrable f) (F : ℝ → ℝ) (r0 : ℝ) (h0 : 0 ≤ r0) (c : Continuous F) (z : F 0=0) (t : ∀ᶠ r in atTop, 0 ≤ F r)
    (d : ∀ r>0, r ≠ r0 → ∃ e, HasDerivAt F e r ∧ e ≤ r^2*av fun x => f (r•x.1)) : 0 ≤ ∫ x, f x := by
  obtain ⟨k,hk,P⟩ := polar
  --> k : ℝ;  hk : k > 0
  --> P : ∀ (f : Space → ℝ), Integrable f volume → HI (volume.restrict (Ioi 0)) (fun r => r ^ 2 * av fun x => f (r • ↑x)) (k * ∫ (x : Space), f x)
  have P := P f hf
  --> P : HI (volume.restrict (Ioi 0)) (fun r => r ^ 2 * av fun x => f (r • ↑x)) (k * ∫ (x : Space), f x)
  choose! e d l using d
  --> e : ℝ → ℝ;  d : ∀ r > 0, r ≠ r0 → HasDerivAt F (e r) r
  --> l : ∀ r > 0, r ≠ r0 → e r ≤ r ^ 2 * av fun x => f (r • ↑x)
  refine nonneg_of_mul_nonneg_right ?_ hk
  --> ⊢ 0 ≤ k * ∫ (x : Space), f x
  rw [←P.e]
  --> ⊢ 0 ≤ ∫ (x : ℝ) in Ioi 0, x ^ 2 * av fun x_1 => f (x • ↑x_1)
  refine ge_of_tendsto (intervalIntegral_tendsto_integral_Ioi 0 P.i tendsto_id) ?_
  --> ⊢ ∀ᶠ (c : ℝ) in atTop, 0 ≤ ∫ (x : ℝ) in 0..id c, x ^ 2 * av fun x_1 => f (x • ↑x_1)
  filter_upwards [t,eventually_ge_atTop r0] with R a b
  --> R : ℝ;  a : 0 ≤ F R;  b : r0 ≤ R  ⊢ 0 ≤ ∫ (x : ℝ) in 0..id R, x ^ 2 * av fun x_1 => f (x • ↑x_1)
  have I (a b : ℝ) (h : 0 ≤ a) := ((integrableOn_Ici_iff_integrableOn_Ioi).2 P.i).mono_set (s:=Icc a b) fun x k => h.trans k.1
  --> I : ∀ (a b : ℝ), 0 ≤ a → IntegrableOn (fun r => r ^ 2 * av fun x => f (r • ↑x)) (Icc a b) volume
  have K (a b : ℝ) (h : 0 ≤ a) (k : a ≤ b) (n : ∀ r ∈ Ioo a b, r ≠ r0) := intervalIntegral.sub_le_integral_of_hasDeriv_right_of_le k c.continuousOn (fun r m => (d r (h.trans_lt m.1) (n r m)).hasDerivWithinAt) (I a b h) (fun r m => l r (h.trans_lt m.1) (n r m))
  --> K : ∀ (a b : ℝ), 0 ≤ a → a ≤ b → (∀ r ∈ Ioo a b, r ≠ r0) → F b - F a ≤ ∫ (y : ℝ) in a..b, y ^ 2 * av fun x => f (y • ↑x)
  rw [id,←intervalIntegral.integral_add_adjacent_intervals ((intervalIntegrable_iff_integrableOn_Icc_of_le h0).2 (I _ _ le_rfl)) ((intervalIntegrable_iff_integrableOn_Icc_of_le b).2 (I _ _ h0))]
  --> ⊢ 0 ≤ (∫ (x : ℝ) in 0..r0, x ^ 2 * av fun x_1 => f (x • ↑x_1)) + ∫ (x : ℝ) in r0..R, x ^ 2 * av fun x_1 => f (x • ↑x_1)
  linarith [K 0 r0 le_rfl h0 fun _ m => m.2.ne,K r0 R h0 b fun _ m => m.1.ne']
def gr (u : Space → ℝ) (x) := ∑ k, dd u (ee k) x^2
lemma nrs {r : ℝ} (h : 0<r) (x : Sp) : ‖r•x.1‖=r := by simp [norm_smul,h.le]
section
variable {u : Space → ℝ} (h : Cc u)
include h
lemma Cc.g : Integrable (gr u) := (HI.su fun k => hi (h.d (ee k)).q).i
lemma Cc.gc : Continuous (gr u) := by have := fun v => (h.d v).c; unfold gr; /-> this : ∀ (v : Space), Continuous (dd u v)  ⊢ Continuous fun x => ∑ k, dd u (ee k) x ^ 2 -/ fun_prop
lemma dray (r : ℝ) (x : Sp) : HasDerivAt (fun r : ℝ => u (r•x.1)) (fderiv ℝ u (r•x.1) x) r :=
  (dif h.s _).comp_hasDerivAt r (by simpa using (hasDerivAt_id r).smul_const x.1)
lemma dsq (r : ℝ) : HasDerivAt (fun r : ℝ => av fun x => u (r•x.1)^2) (av fun x => 2*u (r•x.1)*fderiv ℝ u (r•x.1) x) r := by
  have c := h.c; have c' := h.s.continuous_fderiv (by simp)
  --> c : Continuous u;  c' : Continuous (fderiv ℝ u)
  exact avd (g:=fun r x => 2*u (r•x.1)*fderiv ℝ u (r•x.1) x) (by intro; fun_prop) (by fun_prop) (fun r x => dto ((dray h r x).fun_pow 2) (by simp)) r
lemma far : ∀ᶠ r : ℝ in atTop, ∀ x : Sp, u (r•x.1)=0 := by
  obtain ⟨R,a,b⟩ := h.k.exists_pos_le_norm
  --> R : ℝ;  a : 0 < R;  b : ∀ (x : Space), R ≤ ‖x‖ → u x = 0
  filter_upwards [eventually_ge_atTop R] with r k x
  --> r : ℝ;  k : R ≤ r;  x : ↑Sp
  exact b _ (by rwa [nrs (a.trans_le k)])
lemma ang {r : ℝ} : 2*(av (fun x => u (r•x.1)^2)-av (fun x => u (r•x.1))^2) ≤ r^2*(av (fun x => gr u (r•x.1))-av fun x => fderiv ℝ u (r•x.1) x^2) := by
  have c := h.gc; have c' := h.s.continuous_fderiv (by simp)
  --> c : Continuous (gr u);  c' : Continuous (fderiv ℝ u)
  have s : ContDiff ℝ ∞ fun x => u (r•x) := h.s.comp (by fun_prop)
  refine (sph s).trans_eq ((((hav _).sub (hav _)).mul _).to fun x => ?_).e
  --> x : ↑Sp
  --> ⊢ ∑ k, LL k (fun x => u (r • x)) ↑x ^ 2 = r ^ 2 * (gr u (r • ↑x) - (fderiv ℝ u (r • ↑x)) ↑x ^ 2)
  have e (v x) : dd (fun x => u (r•x)) v x = dd u (r•v) (r•x) := ddeq s h.s fun t => by congr 1; /-> v x : Space;  t : ℝ  ⊢ r • (x + t • v) = r • x + t • r • v -/ module
  rw [←one_mul (gr _ _),←sp1 x,clm3 _ x.1]
  --> ⊢ … = r ^ 2 * (((↑x).ofLp 0 ^ 2 + (↑x).ofLp 1 ^ 2 + (↑x).ofLp 2 ^ 2) * gr u (r • ↑x) - (∑ k, (↑x).ofLp k * (fderiv ℝ u (r • ↑x)) (ee k)) ^ 2)
  simp only [LL,e]; simp [gr,dd,Fin.sum_univ_three]; ring
omit h in
lemma avv (a b : Sp → ℝ) (t : ℝ) (ha : Continuous a := by fun_prop) (hb : Continuous b := by fun_prop) :
    (av b+t*av a)^2 ≤ av (fun x => b x^2)+t*av (fun x => 2*a x*b x)+t^2*av (fun x => a x^2) := by
  have := ((((hav b).add ((hav a).mul t)).mul (2*(av b+t*av a))).sub (hco ((av b+t*av a)^2))).le (((hav fun x => b x^2).add ((hav fun x => 2*a x*b x).mul t)).add ((hav fun x => a x^2).mul (t^2))) fun x => by linarith [sq_nonneg (b x+t*a x-(av b+t*av a))]
  --> this : 2 * (av b + t * av a) * (av b + t * av a) - (av b + t * av a) ^ 2 ≤ ((av fun x => b x ^ 2) + t * av fun x => 2 * a x * b x) + t ^ 2 * av fun x => a x ^ 2
  linarith
lemma barta (s z : ℝ) (I : Integrable fun x => gr u x+((s^2-s)*‖x‖⁻¹^2-2*z*(1-s)*‖x‖⁻¹+z^2)*u x^2) : 0 ≤ ∫ x, gr u x+((s^2-s)*‖x‖⁻¹^2-2*z*(1-s)*‖x‖⁻¹+z^2)*u x^2 := by
  have c := h.c; have c1 := h.gc; have c' := h.s.continuous_fderiv (by simp)
  --> c : Continuous u;  c1 : Continuous (gr u);  c' : Continuous (fderiv ℝ u)
  have d (r) := (((hasDerivAt_id' r).const_mul (-s)).fun_sub ((hasDerivAt_pow 2 r).const_mul z)).fun_mul (dsq h r)
  --> d : ∀ (r : ℝ), HasDerivAt (fun i => (-s * i - z * i ^ 2) * av fun x => u (i • ↑x) ^ 2) (((-s * 1 - z * (↑2 * r ^ (2 - 1))) * av fun x => u (r • ↑x) ^ 2) + (-s * r - z * r ^ 2) * av fun x => 2 * u (r • ↑x) * (fderiv ℝ u (r • ↑x)) ↑x) r
  refine rad I _ 0 le_rfl (continuous_iff_continuousAt.2 fun r => (d r).continuousAt) (by simp) ((far h).mono fun r k => by simp [k,av]) fun r hr _ => ⟨_,d r,?_⟩
  --> r : ℝ;  hr : r > 0;  x✝ : r ≠ 0
  --> ⊢ (((-s * 1 - z * (↑2 * r ^ (2 - 1))) * av fun x => u (r • ↑x) ^ 2) + (-s * r - z * r ^ 2) * av fun x => 2 * u (r • ↑x) * (fderiv ℝ u (r • ↑x)) ↑x) ≤ r ^ 2 * av fun x => gr u (r • ↑x) + ((s ^ 2 - s) * ‖r • ↑x‖⁻¹ ^ 2 - 2 * z * (1 - s) * ‖r • ↑x‖⁻¹ + z ^ 2) * u (r • ↑x) ^ 2
  simp only [nrs hr]
  --> ⊢ … ≤ r ^ 2 * av fun x => gr u (r • ↑x) + ((s ^ 2 - s) * r⁻¹ ^ 2 - 2 * z * (1 - s) * r⁻¹ + z ^ 2) * u (r • ↑x) ^ 2
  refine (((hav _).mul _).add ((hav _).mul _)).le ((hav _).mul _) fun x => ?_
  --> x : ↑Sp
  --> ⊢ (-s * 1 - z * (↑2 * r ^ (2 - 1))) * u (r • ↑x) ^ 2 + (-s * r - z * r ^ 2) * (2 * u (r • ↑x) * (fderiv ℝ u (r • ↑x)) ↑x) ≤ r ^ 2 * (gr u (r • ↑x) + …)
  have : 0 ≤ ∑ k, (r*dd u (ee k) (r•x.1)+(s+z*r)*u (r•x.1)*x.1 k)^2 := by positivity
  rw [clm3 _ x.1]; simp only [gr,dd,Fin.sum_univ_three] at this ⊢
  --> this : 0 ≤ (r * (fderiv ℝ u (r • ↑x)) (ee 0) + (s + z * r) * u (r • ↑x) * (↑x).ofLp 0) ^ 2 + (r * (fderiv ℝ u (r • ↑x)) (ee 1) + (s + z * r) * u (r • ↑x) * (↑x).ofLp 1) ^ 2 + (r * (fderiv ℝ u (r • ↑x)) (ee 2) + (s + z * r) * u (r • ↑x) * (↑x).ofLp 2) ^ 2
  --> ⊢ … + (-s * r - z * r ^ 2) * (2 * u (r • ↑x) * ((↑x).ofLp 0 * (fderiv ℝ u (r • ↑x)) (ee 0) + (↑x).ofLp 1 * (fderiv ℝ u (r • ↑x)) (ee 1) + (↑x).ofLp 2 * (fderiv ℝ u (r • ↑x)) (ee 2))) ≤ r ^ 2 * ((fderiv ℝ u (r • ↑x)) (ee 0) ^ 2 + (fderiv ℝ u (r • ↑x)) (ee 1) ^ 2 + (fderiv ℝ u (r • ↑x)) (ee 2) ^ 2 + …)
  have e := congrArg (·*((s+z*r)*u (r•x.1))^2) (sp1 x)
  --> e : ((↑x).ofLp 0 ^ 2 + (↑x).ofLp 1 ^ 2 + (↑x).ofLp 2 ^ 2) * ((s + z * r) * u (r • ↑x)) ^ 2 = 1 * ((s + z * r) * u (r • ↑x)) ^ 2
  field_simp; norm_num; /-> ⊢ u (r • ↑x) * ((-s - z * 2 * r) * u (r • ↑x) + r * (-s - z * r) * 2 * …) ≤ r ^ 2 * (… + (fderiv ℝ u (r • ↑x)) (ee 2) ^ 2) + u (r • ↑x) ^ 2 * (s * (s - 1) - z * r * 2 * (1 - s) + z ^ 2 * r ^ 2) -/ linarith
end
structure RD (g P : ℝ → ℝ) (Δ r0 : ℝ) (a b : ℝ → ℝ) : Prop where
  cg : Continuous g
  ca : Continuous a
  cb : Continuous b
  p : 0<r0
  t : ∀ᶠ r in atTop, 0 ≤ a r
  d : ∀ r>0, ∃ g' a' b', HasDerivAt g g' r ∧ HasDerivAt a a' r ∧ HasDerivAt b b' r ∧ 0 ≤ b r^2 ∧
    g r^2-g'-2*g r/r ≤ P r ∧ b'+b r^2+4*b r/r-2*g r/r-2*g r*b r+Δ ≤ 0 ∧
    (r ≠ r0 → a'+a r^2+(2/r-2*g r)*a r+(2*a r+2/r-2*g r)/(r-r0)+Δ ≤ 0)
structure GS (g χ : ℝ → ℝ) : Prop where
  p : ∀ r, 0<χ r
  d : ∀ r, HasDerivAt χ (-g r*χ r) r
  n : HI volume (fun x : Space => χ ‖x‖^2) 1
lemma GS.c {g χ} (h : GS g χ) : Continuous χ := continuous_iff_continuousAt.2 fun r => (h.d r).continuousAt
def ov (χ : ℝ → ℝ) (u : Space → ℝ) := ∫ x, χ ‖x‖*u x
def vr (χ : ℝ → ℝ) (u : Space → ℝ) := (∫ x, u x^2)-ov χ u^2
lemma GS.o {g χ} (G : GS g χ) {u} (h : Cc u) : HI volume (fun x => χ ‖x‖*u x) (ov χ u) := hi (h.m (G.c.comp continuous_norm))
lemma GS.v {g χ} (G : GS g χ) {u} (h : Cc u) (c : ℝ) : HI volume (fun x => (u x-c*χ ‖x‖)^2) (vr χ u+(c-ov χ u)^2) :=
  ((((hi h.q).sub ((G.o h).mul (2*c))).add (G.n.mul (c^2))).to fun x => by ring).val (by unfold vr; /-> ⊢ (∫ (x : Space), u x ^ 2) - 2 * c * ov χ u + c ^ 2 * 1 = (∫ (x : Space), u x ^ 2) - ov χ u ^ 2 + (c - ov χ u) ^ 2 -/ ring)
lemma gap {g P Δ r0 a b χ} (R : RD g P Δ r0 a b) (G : GS g χ) (hΔ : 0 ≤ Δ) {u} (h : Cc u) {q} (I : HI volume (fun x => gr u x+P ‖x‖*u x^2) q) : Δ*vr χ u ≤ q := by
  have c0 := h.c; have c1 := h.gc; have c' := h.s.continuous_fderiv (by simp)
  --> c0 : Continuous u;  c1 : Continuous (gr u);  c' : Continuous (fderiv ℝ u)
  obtain ⟨cg,ca,cb,p,t,d⟩ := R
  --> cg : Continuous g;  ca : Continuous a;  cb : Continuous b;  p : 0 < r0
  --> t : ∀ᶠ (r : ℝ) in atTop, 0 ≤ a r
  --> d : ∀ r > 0, ∃ g' a' b', HasDerivAt g g' r ∧ HasDerivAt a a' r ∧ HasDerivAt b b' r ∧ 0 ≤ b r ^ 2 ∧ g r ^ 2 - g' - 2 * g r / r ≤ P r ∧ b' + b r ^ 2 + 4 * b r / r - 2 * g r / r - 2 * g r * b r + Δ ≤ 0 ∧ (r ≠ r0 → a' + a r ^ 2 + (2 / r - 2 * g r) * a r + (2 * a r + 2 / r - 2 * g r) / (r - r0) + Δ ≤ 0)
  let m (r : ℝ) := av fun x => u (r•x.1)
  let s (r : ℝ) := av fun x => u (r•x.1)^2
  have dm (r) : HasDerivAt m (av fun x => fderiv ℝ u (r•x.1) x) r := avd (by intro; fun_prop) (by fun_prop) (dray h) r
  have ds (r) : HasDerivAt s _ r := dsq h r
  --> ds : ∀ (r : ℝ), HasDerivAt s (av fun x => 2 * u (r • ↑x) * (fderiv ℝ u (r • ↑x)) ↑x) r
  have cm : Continuous m := continuous_iff_continuousAt.2 fun r => (dm r).continuousAt
  have cs : Continuous s := continuous_iff_continuousAt.2 fun r => (ds r).continuousAt
  obtain ⟨c,hc⟩ : ∃ c, m r0-c*χ r0=0 := ⟨m r0/χ r0,by simp [(G.p _).ne']⟩
  let w r := m r-c*χ r
  have dw (r) : HasDerivAt w _ r := (dm r).fun_sub ((G.d r).const_mul c)
  --> dw : ∀ (r : ℝ), HasDerivAt w ((av fun x => (fderiv ℝ u (r • ↑x)) ↑x) - c * (-g r * χ r)) r
  have cw : Continuous w := continuous_iff_continuousAt.2 fun r => (dw r).continuousAt
  have cd : Continuous (dslope w r0) := continuousOn_univ.1 ((continuousOn_dslope univ_mem).2 ⟨cw.continuousOn,(dw _).differentiableAt⟩)
  have ce : Continuous fun r => w r^2/(r-r0) := (cw.mul cd).congr fun r => by
    --> r : ℝ  ⊢ (w * dslope w r0) r = w r ^ 2 / (r - r0)
    have : w r0=0 := hc
    by_cases k : r=r0
    --> k : r = r0
    · simp [k,this]
    --> k : ¬r = r0
    · simp [dslope_of_ne _ k,slope,this]; /-> ⊢ w r * ((r - r0)⁻¹ * w r) = w r ^ 2 / (r - r0) -/ ring
  have J := I.sub ((G.v h c).mul Δ)
  --> J : HI volume (fun x => gr u x + P ‖x‖ * u x ^ 2 - Δ * (u x - c * χ ‖x‖) ^ 2) (q - Δ * (vr χ u + (c - ov χ u) ^ 2))
  have := rad J.i (fun r => r^2*(w r^2/(r-r0)+a r*w r^2-g r*s r)+(r+r^2*b r)*(s r-m r^2)) r0 p.le (((continuous_pow 2).mul ((ce.add (by fun_prop)).sub (by fun_prop))).add (by fun_prop)) (by simp) (by
    --> ⊢ ∀ᶠ (r : ℝ) in atTop, 0 ≤ r ^ 2 * (w r ^ 2 / (r - r0) + a r * w r ^ 2 - g r * s r) + (r + r ^ 2 * b r) * (s r - m r ^ 2)
    filter_upwards [t,far h,eventually_gt_atTop r0] with r a b c
    --> ca : Continuous a✝;  cb : Continuous b✝;  t : ∀ᶠ (r : ℝ) in atTop, 0 ≤ a✝ r
    --> d : ∀ r > 0, ∃ g' a' b', HasDerivAt g g' r ∧ HasDerivAt a✝ a' r ∧ HasDerivAt b✝ b' r ∧ 0 ≤ b✝ r ^ 2 ∧ g r ^ 2 - g' - 2 * g r / r ≤ P r ∧ b' + b✝ r ^ 2 + 4 * b✝ r / r - 2 * g r / r - 2 * g r * b✝ r + Δ ≤ 0 ∧ (r ≠ r0 → a' + a✝ r ^ 2 + (2 / r - 2 * g r) * a✝ r + (2 * a✝ r + 2 / r - 2 * g r) / (r - r0) + Δ ≤ 0)
    --> hc : m r0 - c✝ * χ r0 = 0
    --> dw : ∀ (r : ℝ), HasDerivAt w ((av fun x => (fderiv ℝ u (r • ↑x)) ↑x) - c✝ * (-g r * χ r)) r
    --> J : HI volume (fun x => gr u x + P ‖x‖ * u x ^ 2 - Δ * (u x - c✝ * χ ‖x‖) ^ 2) (q - Δ * (vr χ u + (c✝ - ov χ u) ^ 2))
    --> r : ℝ;  a : 0 ≤ a✝ r;  b : ∀ (x : ↑Sp), u (r • ↑x) = 0;  c : r0 < r
    --> ⊢ 0 ≤ r ^ 2 * (w r ^ 2 / (r - r0) + a✝ r * w r ^ 2 - g r * s r) + (r + r ^ 2 * b✝ r) * (s r - m r ^ 2)
    have := sub_pos.2 c
    --> this : 0 < r - r0
    simp [s,m,b,av]; positivity) fun r hr n => by
    --> r : ℝ;  hr : r > 0;  n : r ≠ r0
    --> ⊢ ∃ e, HasDerivAt (fun r => r ^ 2 * (w r ^ 2 / (r - r0) + a r * w r ^ 2 - g r * s r) + (r + r ^ 2 * b r) * (s r - m r ^ 2)) e r ∧ e ≤ r ^ 2 * av fun x => gr u (r • ↑x) + P ‖r • ↑x‖ * u (r • ↑x) ^ 2 - Δ * (u (r • ↑x) - c * χ ‖r • ↑x‖) ^ 2
    obtain ⟨g',a',b',dg,da,db,-,i1,i2,i3⟩ := d r hr
    --> g' a' b' : ℝ;  dg : HasDerivAt g g' r;  da : HasDerivAt a a' r;  db : HasDerivAt b b' r
    --> i1 : g r ^ 2 - g' - 2 * g r / r ≤ P r
    --> i2 : b' + b r ^ 2 + 4 * b r / r - 2 * g r / r - 2 * g r * b r + Δ ≤ 0
    --> i3 : r ≠ r0 → a' + a r ^ 2 + (2 / r - 2 * g r) * a r + (2 * a r + 2 / r - 2 * g r) / (r - r0) + Δ ≤ 0
    have i3 := i3 n
    --> i3 : a' + a r ^ 2 + (2 / r - 2 * g r) * a r + (2 * a r + 2 / r - 2 * g r) / (r - r0) + Δ ≤ 0
    have n := sub_ne_zero.2 n
    --> n : r - r0 ≠ 0
    refine ⟨_,((hasDerivAt_pow 2 r).fun_mul (((((dw r).fun_pow 2).fun_div ((hasDerivAt_id' r).sub_const r0) n).fun_add (da.fun_mul ((dw r).fun_pow 2))).fun_sub (dg.fun_mul (ds r)))).fun_add (((hasDerivAt_id' r).fun_add ((hasDerivAt_pow 2 r).fun_mul db)).fun_mul ((ds r).fun_sub ((dm r).fun_pow 2))),?_⟩
    simp only [nrs hr]
    have e : av (fun x => gr u (r•x.1)+P r*u (r•x.1)^2-Δ*(u (r•x.1)-c*χ r)^2) = av (fun x => gr u (r•x.1))+(P r-Δ)*s r+2*Δ*c*χ r*m r-Δ*(c*χ r)^2 :=
      (((((hav _).add ((hav _).mul _)).add ((hav _).mul _)).sub (hco _)).to fun x => by ring).e
    have v : 0 ≤ s r-m r^2 := by simpa using avv (fun x => 0) (fun x => u (r•x.1)) 0
    have v2 := avv (fun x => u (r•x.1)) (fun x => fderiv ℝ u (r•x.1) x) (g r-1/r-b r)
    --> v2 : ((av fun x => (fderiv ℝ u (r • ↑x)) ↑x) + (g r - 1 / r - b r) * av fun x => u (r • ↑x)) ^ 2 ≤ ((av fun x => (fderiv ℝ u (r • ↑x)) ↑x ^ 2) + (g r - 1 / r - b r) * av fun x => 2 * u (r • ↑x) * (fderiv ℝ u (r • ↑x)) ↑x) + (g r - 1 / r - b r) ^ 2 * av fun x => u (r • ↑x) ^ 2
    --> ⊢ (long)
    have k1 := mul_le_mul_of_nonneg_right i1 (show 0 ≤ s r by linarith [sq_nonneg (m r)])
    --> k1 : (g r ^ 2 - g' - 2 * g r / r) * s r ≤ P r * s r  ⊢ (long)
    have k2 := mul_le_mul_of_nonneg_right i2 v
    --> k2 : (b' + b r ^ 2 + 4 * b r / r - 2 * g r / r - 2 * g r * b r + Δ) * (s r - m r ^ 2) ≤ 0 * (s r - m r ^ 2)
    --> ⊢ (long)
    have k3 := mul_le_mul_of_nonneg_right i3 (sq_nonneg (w r))
    --> k3 : (a' + a r ^ 2 + (2 / r - 2 * g r) * a r + (2 * a r + 2 / r - 2 * g r) / (r - r0) + Δ) * w r ^ 2 ≤ 0 * w r ^ 2
    --> ⊢ (long)
    have k4 := sq_nonneg (av (fun x => fderiv ℝ u (r•x.1) x)+g r*m r-(1/(r-r0)+a r)*w r)
    --> k4 : 0 ≤ ((av fun x => (fderiv ℝ u (r • ↑x)) ↑x) + g r * m r - (1 / (r - r0) + a r) * w r) ^ 2
    --> ⊢ (long)
    rw [e]
    linear_combination (norm:=skip) r^2*(k1+k2+k3+k4+v2)+ang h (r:=r)
    apply le_of_eq
    simp only [w,m,s,Nat.cast_ofNat,Nat.add_one_sub_one,pow_one]
    generalize av (fun x => u (r•x.1)^2) = A
    --> A : ℝ  ⊢ (long)
    generalize av (fun x => 2*u (r•x.1)*fderiv ℝ u (r•x.1) x) = B
    --> B : ℝ  ⊢ (long)
    field_simp; ring
  --> this : 0 ≤ ∫ (x : Space), gr u x + P ‖x‖ * u x ^ 2 - Δ * (u x - c * χ ‖x‖) ^ 2
  rw [J.e] at this
  --> this : 0 ≤ q - Δ * (vr χ u + (c - ov χ u) ^ 2)
  linarith [mul_nonneg hΔ (sq_nonneg (c-ov χ u))]
lemma emom (n : ℕ) {k : ℝ} (h : 0<k) : HI volume (fun x : Space => ‖x‖^n*exp (-(k*‖x‖))) (3*volume.real (Metric.ball (0:Space) 1)*((1/k)^(n+3)*(n+2).factorial)) := by
  have : 0<volume.real (Metric.ball (0:Space) 1) := ENNReal.toReal_pos (Metric.measure_ball_pos _ _ one_pos).ne' measure_ball_lt_top.ne
  refine .of ?_ (by positivity)
  --> ⊢ ∫ (x : Space), ‖x‖ ^ n * rexp (-(k * ‖x‖)) = 3 * volume.real (Metric.ball 0 1) * …
  have e := integral_rpow_mul_exp_neg_mul_Ioi (a:=(n+2:ℕ)+1) (by positivity) h
  --> e : ∫ (t : ℝ) in Ioi 0, t ^ (↑(n + 2) + 1 - 1) * rexp (-(k * t)) = (1 / k) ^ (↑(n + 2) + 1) * Gamma (↑(n + 2) + 1)
  rw [Gamma_nat_eq_factorial,add_sub_cancel_right] at e
  --> e : ∫ (t : ℝ) in Ioi 0, t ^ ↑(n + 2) * rexp (-(k * t)) = (1 / k) ^ (↑(n + 2) + 1) * ↑(n + 2).factorial
  norm_cast at e
  --> e : ∫ (t : ℝ) in Ioi 0, t ^ (n + 2) * rexp (-(k * t)) = (1 / k) ^ (n + 2 + 1) * ↑(n + 2).factorial
  rw [integral_fun_norm_addHaar volume (fun r => r^n*exp (-(k*r))),←e,mul_assoc]
  --> ⊢ Module.finrank ℝ Space • volume.real (Metric.ball 0 1) • ∫ (y : ℝ) in Ioi 0, y ^ (Module.finrank ℝ Space - 1) • (y ^ n * rexp (-(k * y))) = 3 * (volume.real (Metric.ball 0 1) * ∫ (t : ℝ) in Ioi 0, t ^ (n + 2) * rexp (-(k * t)))
  simp only [finrank_euclideanSpace_fin,nsmul_eq_mul,smul_eq_mul]
  --> ⊢ ↑3 * (volume.real (Metric.ball 0 1) * ∫ (y : ℝ) in Ioi 0, y ^ (3 - 1) * (y ^ n * rexp (-(k * y)))) = …
  congr 3; ext r; /-> r : ℝ  ⊢ r ^ (3 - 1) * (r ^ n * rexp (-(k * r))) = r ^ (n + 2) * rexp (-(k * r)) -/ ring
lemma mkGS {g : ℝ → ℝ} (c : Continuous g) {k} (hk : 0<k) (l : ∀ r, k ≤ g r) : ∃ C : ℝ, GS g fun r => C*exp (-∫ t in (0:ℝ)..r, g t) := by
  have d (r) := (c.integral_hasStrictDerivAt 0 r).hasDerivAt.fun_neg.exp
  --> d : ∀ (r : ℝ), HasDerivAt (fun x => rexp (-∫ (x : ℝ) in 0..x, g x)) (rexp (-∫ (x : ℝ) in 0..r, g x) * -g r) r
  have e := continuous_iff_continuousAt.2 fun r => (d r).continuousAt
  --> e : Continuous fun x => rexp (-∫ (x : ℝ) in 0..x, g x)
  have I : Integrable fun x : Space => exp (-∫ t in (0:ℝ)..‖x‖, g t)^2 := dom (emom 0 (mul_pos two_pos hk)).i ((e.comp continuous_norm).pow 2).aestronglyMeasurable fun x => by
    --> x : Space  ⊢ |rexp (-∫ (t : ℝ) in 0..‖x‖, g t) ^ 2| ≤ ‖x‖ ^ 0 * rexp (-(2 * k * ‖x‖))
    have := intervalIntegral.integral_mono (μ:=volume) (norm_nonneg x) intervalIntegrable_const (c.intervalIntegrable _ _) l
    --> this : ∫ (u : ℝ) in 0..‖x‖, k ≤ ∫ (u : ℝ) in 0..‖x‖, g u
    simp [←exp_nat_mul] at this ⊢; /-> this : ‖x‖ * k ≤ ∫ (u : ℝ) in 0..‖x‖, g u  ⊢ 2 * k * ‖x‖ ≤ 2 * ∫ (t : ℝ) in 0..‖x‖, g t -/ linarith
  have p : 0<∫ x : Space, exp (-∫ t in (0:ℝ)..‖x‖, g t)^2 := by simp only [←exp_nat_mul] at I ⊢; /-> I : Integrable (fun x => rexp (↑2 * -∫ (t : ℝ) in 0..‖x‖, g t)) volume  ⊢ 0 < ∫ (x : Space), rexp (↑2 * -∫ (t : ℝ) in 0..‖x‖, g t) -/ exact integral_exp_pos I
  exact ⟨√(_⁻¹),fun r => mul_pos (sqrt_pos.2 (inv_pos.2 p)) (exp_pos _),fun r => dto ((d r).const_mul _) (by ring),(((hi I).mul _).to fun x => by rw [mul_pow,sq_sqrt (inv_pos.2 p).le]).val (inv_mul_cancel₀ p.ne')⟩
lemma Cc.u {u : Space → ℝ} (h : Cc u) (y) : Integrable fun x => ‖x-y‖⁻¹*u x^2 := by
  have k : Cc fun x => u (x+y) := ⟨h.s.comp (by fun_prop),h.k.comp_homeomorph (.addRight y)⟩
  have c := h.c
  --> c : Continuous u
  have := (imul (hardy (.id ℝ _) ee (fun _ => rfl) k).1 k.q (Measurable.aestronglyMeasurable (by fun_prop))).comp_sub_right y
  --> this : Integrable (fun t => ‖(ContinuousLinearMap.id ℝ Space) (t - y)‖⁻¹ * u (t - y + y) * u (t - y + y)) volume
  simpa [sq,mul_assoc] using this
lemma kaon {z : ℝ} (hz : 0<z) : ∃ χ, GS (fun _ => z) χ ∧ ∀ u, Cc u → 3/4*z^2*vr χ u ≤ (∫ x, gr u x+(z^2-2*z*‖x‖⁻¹)*u x^2) ∧
    ∀ (y : Space) (W : ℝ), 0 ≤ W → W^2*(‖y‖^2+3/z^2) ≤ 1 → W*ov χ u^2 ≤ ∫ x, ‖x-y‖⁻¹*u x^2 := by
  obtain ⟨C,G⟩ := mkGS continuous_const hz fun _ => le_rfl
  --> C : ℝ;  G : GS (fun x => z) fun r => C * rexp (-∫ (t : ℝ) in 0..r, z)
  generalize hχ : (fun r => C*exp (-∫ t in (0:ℝ)..r, z)) = χ at G
  --> χ : ℝ → ℝ;  hχ : (fun r => C * rexp (-∫ (t : ℝ) in 0..r, z)) = χ;  G : GS (fun x => z) χ
  have e (r) : χ r^2=C^2*exp (-(2*z*r)) := by rw [←hχ,mul_pow,←exp_nat_mul]; congr 2; simp; /-> ⊢ 2 * (r * z) = 2 * z * r -/ ring
  refine ⟨χ,G,fun u h => ⟨?_,fun y W p l => ?_⟩⟩
  --> u : Space → ℝ;  h : Cc u
  --> ⊢ 3 / 4 * z ^ 2 * vr χ u ≤ ∫ (x : Space), gr u x + (z ^ 2 - 2 * z * ‖x‖⁻¹) * u x ^ 2
  · refine gap (P:=fun r => z^2-2*z*r⁻¹) (r0:=2/z) (a:=fun _ => z/2) (b:=fun _ => z/2) ⟨by fun_prop,by fun_prop,by fun_prop,by positivity,.of_forall fun _ => by positivity,fun r hr => ⟨0,0,0,hasDerivAt_const _ _,hasDerivAt_const _ _,hasDerivAt_const _ _,by positivity,le_of_eq (by ring),le_of_eq (by ring),fun n => le_of_eq ?_⟩⟩ G (by positivity) h (hi ?_)
    --> r : ℝ;  hr : r > 0;  n : r ≠ 2 / z
    --> ⊢ 0 + (z / 2) ^ 2 + (2 / r - 2 * z) * (z / 2) + (2 * (z / 2) + 2 / r - 2 * z) / (r - 2 / z) + 3 / 4 * z ^ 2 = 0
    · rw [show 2*(z/2)+2/r-2*z = -z/r*(r-2/z) by field_simp; ring,mul_div_cancel_right₀ _ (sub_ne_zero.2 n)]; /-> ⊢ 0 + (z / 2) ^ 2 + (2 / r - 2 * z) * (z / 2) + -z / r + 3 / 4 * z ^ 2 = 0 -/ ring
    --> ⊢ Integrable (fun x => gr u x + (z ^ 2 - 2 * z * ‖x‖⁻¹) * u x ^ 2) volume
    · exact ((((hi h.g).add ((hi h.q).mul (z^2))).sub ((hi (h.u 0)).mul (2*z))).to fun x => by rw [sub_zero]; ring).i
  --> u : Space → ℝ;  h : Cc u;  y : Space;  W : ℝ;  p : 0 ≤ W;  l : W ^ 2 * (‖y‖ ^ 2 + 3 / z ^ 2) ≤ 1
  have k := mul_pos two_pos hz
  --> k : 0 < 2 * z
  have m0 := G.n.e.symm.trans (((emom 0 k).mul (C^2)).to (by simp [e])).e
  --> m0 : 1 = C ^ 2 * (3 * volume.real (Metric.ball 0 1) * ((1 / (2 * z)) ^ (0 + 3) * ↑(0 + 2).factorial))
  have m2 : HI volume (fun x : Space => ‖x‖^2*χ ‖x‖^2) (3/z^2) := (((emom 2 k).mul (C^2)).to fun x => by rw [e]; ring).val (by
    --> ⊢ C ^ 2 * (3 * volume.real (Metric.ball 0 1) * ((1 / (2 * z)) ^ (2 + 3) * ↑(2 + 2).factorial)) = 3 / z ^ 2
    generalize volume.real (Metric.ball (0:Space) 1) = v at m0
    --> v : ℝ;  m0 : 1 = C ^ 2 * (3 * v * ((1 / (2 * z)) ^ (0 + 3) * ↑(0 + 2).factorial))
    --> ⊢ C ^ 2 * (3 * v * ((1 / (2 * z)) ^ (2 + 3) * ↑(2 + 2).factorial)) = 3 / z ^ 2
    simp only [Nat.factorial] at m0 ⊢; push_cast at m0 ⊢; /-> m0 : 1 = C ^ 2 * (3 * v * ((1 / (2 * z)) ^ 3 * 2))  ⊢ C ^ 2 * (3 * v * ((1 / (2 * z)) ^ 5 * 24)) = 3 / z ^ 2 -/ linear_combination -3/z^2*m0)
  have c := G.c
  --> c : Continuous χ
  have m1 : HI volume (fun x : Space => ⟪x,y⟫*χ ‖x‖^2) 0 := ⟨dom (m2.add (G.n.mul (‖y‖^2))).i (by fun_prop) fun x => by
    --> x : Space  ⊢ |⟪x, y⟫ * χ ‖x‖ ^ 2| ≤ ‖x‖ ^ 2 * χ ‖x‖ ^ 2 + ‖y‖ ^ 2 * χ ‖x‖ ^ 2
    rw [abs_mul,abs_sq,←add_mul]; gcongr; nlinarith [abs_real_inner_le_norm x y,sq_nonneg (‖x‖-‖y‖),sq_nonneg ‖x‖,sq_nonneg ‖y‖],by
    --> ⊢ ∫ (x : Space), ⟪x, y⟫ * χ ‖x‖ ^ 2 = 0
    have := integral_neg_eq_self (fun x : Space => ⟪x,y⟫*χ ‖x‖^2) volume
    --> this : ∫ (x : Space), ⟪-x, y⟫ * χ ‖-x‖ ^ 2 = ∫ (x : Space), ⟪x, y⟫ * χ ‖x‖ ^ 2
    simp [integral_neg] at this; /-> this : -∫ (a : Space), ⟪a, y⟫ * χ ‖a‖ ^ 2 = ∫ (x : Space), ⟪x, y⟫ * χ ‖x‖ ^ 2 -/ linarith⟩
  have md := ((m2.sub (m1.mul 2)).add (G.n.mul (‖y‖^2))).to (g:=fun x => ‖x-y‖^2*χ ‖x‖^2) fun x => by rw [norm_sub_sq_real]; /-> x : Space  ⊢ (‖x‖ ^ 2 - 2 * ⟪x, y⟫ + ‖y‖ ^ 2) * χ ‖x‖ ^ 2 = ‖x‖ ^ 2 * χ ‖x‖ ^ 2 - 2 * (⟪x, y⟫ * χ ‖x‖ ^ 2) + ‖y‖ ^ 2 * χ ‖x‖ ^ 2 -/ ring
  --> md : HI volume (fun x => ‖x - y‖ ^ 2 * χ ‖x‖ ^ 2) (3 / z ^ 2 - 2 * 0 + ‖y‖ ^ 2 * 1)
  have o := G.o h
  --> o : HI volume (fun x => χ ‖x‖ * u x) (ov χ u)
  generalize ov χ u = a at *
  --> a : ℝ;  o : HI volume (fun x => χ ‖x‖ * u x) a  ⊢ W * a ^ 2 ≤ ∫ (x : Space), ‖x - y‖⁻¹ * u x ^ 2
  have := ((o.mul (2*W*a)).sub (((md.mul (W^2)).add G.n).mul (W*a^2/2))).lae (hi (h.u y)) (by
    --> ⊢ ∀ᵐ (x : Space), 2 * W * a * (χ ‖x‖ * u x) - W * a ^ 2 / 2 * (W ^ 2 * (‖x - y‖ ^ 2 * χ ‖x‖ ^ 2) + χ ‖x‖ ^ 2) ≤ ‖x - y‖⁻¹ * u x ^ 2
    filter_upwards [volume.ae_ne y] with x n
    --> x : Space;  n : x ≠ y
    have d := norm_sub_pos_iff.2 n
    --> d : 0 < ‖x - y‖
    have : 0 ≤ (u x-W*a*χ ‖x‖*‖x-y‖)^2+W*‖x-y‖/2*(a*χ ‖x‖*(W*‖x-y‖-1))^2 := by positivity
    rw [le_inv_mul_iff₀ d]; /-> ⊢ ‖x - y‖ * (2 * W * a * (χ ‖x‖ * u x) - …) ≤ u x ^ 2 -/ linarith)
  --> this : 2 * W * a * a - W * a ^ 2 / 2 * (W ^ 2 * (3 / z ^ 2 - 2 * 0 + ‖y‖ ^ 2 * 1) + 1) ≤ ∫ (x : Space), ‖x - y‖⁻¹ * u x ^ 2
  linear_combination this+(W*a^2/2)*l
lemma transp {E F : Type} [NormedAddCommGroup E] [NormedSpace ℝ E] [FiniteDimensional ℝ E] [MeasurableSpace E] [BorelSpace E]
    [NormedAddCommGroup F] [NormedSpace ℝ F] [FiniteDimensional ℝ F] [MeasurableSpace F] [BorelSpace F] (μ : Measure E) (ν : Measure F) [μ.IsAddHaarMeasure] [ν.IsAddHaarMeasure] (e : E ≃L[ℝ] F) :
    ∃ c>0, ∀ f a, HI ν f a → HI μ (fun x => f (e x)) (c*a) := by
  have h := Measure.isAddLeftInvariant_eq_smul (μ.map e) ν
  --> h : Measure.map (⇑e) μ = (Measure.map (⇑e) μ).addHaarScalarFactor ν • ν
  have m : MeasurableEmbedding e := e.toHomeomorph.measurableEmbedding
  have p := Measure.addHaarScalarFactor_pos_of_isAddHaarMeasure (μ.map e) ν
  --> p : 0 < (Measure.map (⇑e) μ).addHaarScalarFactor ν
  generalize (μ.map e).addHaarScalarFactor ν = c at h p
  --> c : NNReal;  h : Measure.map (⇑e) μ = c • ν;  p : 0 < c
  refine ⟨c,p,fun f a k => ⟨m.integrable_map_iff.1 (h ▸ k.i.smul_measure_nnreal),?_⟩⟩
  --> f : F → ℝ;  a : ℝ;  k : HI ν f a  ⊢ ∫ (x : E), f (e x) ∂μ = ↑c * a
  rw [←m.integral_map,h,integral_smul_nnreal_measure,k.e]; /-> ⊢ c • a = ↑c * a -/ rfl
abbrev X := EuclideanSpace ℝ (Fin 3×Fin 3)
abbrev V3 := Fin 3 → ℝ
def Bw (w : V3) : X →L[ℝ] Space := LinearMap.toContinuousLinearMap ⟨⟨fun x => .toLp 2 fun k => ∑ i, w i*x (i,k),by intros; ext; simp [Fin.sum_univ_three]; ring⟩,by intros; ext; simp [Fin.sum_univ_three]; /-> m✝ : ℝ;  x✝ : X;  i✝ : Fin 3  ⊢ w 0 * (m✝ * x✝.ofLp (0, i✝)) + w 1 * (m✝ * x✝.ofLp (1, i✝)) + w 2 * (m✝ * x✝.ofLp (2, i✝)) = m✝ * (w 0 * x✝.ofLp (0, i✝) + w 1 * x✝.ofLp (1, i✝) + w 2 * x✝.ofLp (2, i✝)) -/ ring⟩
def Jw (w : V3) : Space →L[ℝ] X := LinearMap.toContinuousLinearMap ⟨⟨fun x => .toLp 2 fun p => w p.1*x p.2,by intros; ext; simp; ring⟩,by intros; ext; simp; /-> m✝ : ℝ;  x✝ : Space;  i✝ : Fin 3 × Fin 3  ⊢ w i✝.1 * (m✝ * x✝.ofLp i✝.2) = m✝ * (w i✝.1 * x✝.ofLp i✝.2) -/ ring⟩
@[simp] lemma Bw_ap (w x k) : Bw w x k = ∑ i, w i*x (i,k) := rfl
@[simp] lemma Jw_ap (w x p) : Jw w x p = w p.1*x p.2 := rfl
lemma BJ (w j s) : Bw w (Jw j s) = (w ⬝ᵥ j)•s := by ext; /-> i✝ : Fin 3  ⊢ ((Bw w) ((Jw j) s)).ofLp i✝ = ((w ⬝ᵥ j) • s).ofLp i✝ -/ simp [dotProduct,Finset.sum_mul,mul_assoc]
lemma slic {w j : V3} (h : w ⬝ᵥ j=1) {f : X → ℝ} {a} (I : HI volume f a) (k : ∀ x, Bw w x=0 → Integrable (fun s => f (x+Jw j s)) → 0 ≤ ∫ s, f (x+Jw j s)) : 0 ≤ a := by
  let e := (ContinuousLinearEquiv.equivOfRightInverse (Bw w) (Jw j) fun s => by simp [BJ,h]).symm
  obtain ⟨c,p,T⟩ := transp (volume.prod Measure.addHaar) volume e
  --> c : ℝ;  p : c > 0
  --> T : ∀ (f : X → ℝ) (a : ℝ), HI volume f a → HI (volume.prod Measure.addHaar) (fun x => f (e x)) (c * a)
  have T := T f a I
  --> T : HI (volume.prod Measure.addHaar) (fun x => f (e x)) (c * a)
  refine nonneg_of_mul_nonneg_right ?_ p
  --> ⊢ 0 ≤ c * a
  rw [←T.e,integral_prod_symm _ T.i]
  --> ⊢ 0 ≤ ∫ (y : ↥(↑(Bw w)).ker), ∫ (x : Space), f (e (x, y)) ∂Measure.addHaar
  refine integral_nonneg_of_ae (T.i.prod_left_ae.mono fun x i => ?_)
  --> x : ↥(↑(Bw w)).ker;  i : Integrable (fun x_1 => f (e (x_1, x))) volume
  --> ⊢ 0 x ≤ (fun y => ∫ (x : Space), f (e (x, y))) x
  have q (s) : e (s,x) = x.1+Jw j s := add_comm _ _
  simp only [q] at i ⊢; /-> i : Integrable (fun x_1 => f (↑x + (Jw j) x_1)) volume  ⊢ 0 x ≤ ∫ (x_1 : Space), f (↑x + (Jw j) x_1) -/ exact k x x.2 i
def Gr (j : V3) (u : X → ℝ) (x) := ∑ k, dd u (Jw j (ee k)) x^2
def GG (j u) := ∫ x, Gr j u x
def NN (u : X → ℝ) := ∫ x, u x^2
def ir (w : V3) (x : X) := ‖Bw w x‖⁻¹
@[fun_prop] lemma irm (w) : Measurable (ir w) := by unfold ir; /-> ⊢ Measurable fun x => ‖(Bw w) x‖⁻¹ -/ fun_prop
def C1 (w) (u : X → ℝ) := ∫ x, ir w x*u x^2
def C2 (w) (u : X → ℝ) := ∫ x, (ir w x*u x)^2
section
variable {u : X → ℝ} (h : Cc u) {w j : V3} (e : w ⬝ᵥ j=1)
include h
lemma Cc.G (j) : HI volume (Gr j u) (GG j u) := hi (HI.su fun k => hi (h.d _).q).i
lemma Cc.N : HI volume (fun x => u x^2) (NN u) := hi h.q
lemma Cc.sl (j x s) : Gr j u (x+Jw j s) = gr (fun s => u (x+Jw j s)) s :=
  Finset.sum_congr rfl fun k _ => congrArg (·^2) (ddeq h.s (h.s.comp (by fun_prop)) fun t => by simp [add_assoc])
include e
lemma Cc.f (x) : Cc fun s => u (x+Jw j s) := ⟨h.s.comp (by fun_prop),h.k.comp_isClosedEmbedding (g:=fun s => x+Jw j s) (Function.LeftInverse.isClosedEmbedding (f:=fun y => Bw w (y-x)) (fun s => by simp [BJ,e]) (by fun_prop) (by fun_prop))⟩
lemma Cc.c2 : HI volume (fun x => (ir w x*u x)^2) (C2 w u) := hi (hardy (Bw w) (fun k => Jw j (ee k)) (by simp [BJ,e]) h).1
lemma Cc.c1 : HI volume (fun x => ir w x*u x^2) (C1 w u) := hi (by
  --> ⊢ Integrable (fun x => ir w x * u x ^ 2) volume
  have := h.c
  --> this : Continuous u
  simpa [sq,mul_assoc] using imul (h.c2 e).i h.q (Measurable.aestronglyMeasurable (by fun_prop)))
lemma Cc.ba (s z : ℝ) : 0 ≤ GG j u+(s^2-s)*C2 w u-2*z*(1-s)*C1 w u+z^2*NN u :=
  slic e (((((h.G j).add ((h.c2 e).mul _)).sub ((h.c1 e).mul _)).add (h.N.mul _)).to (g:=fun x => Gr j u x+((s^2-s)*ir w x^2-2*z*(1-s)*ir w x+z^2)*u x^2) fun x => by ring) fun x k => by
    --> ⊢ Integrable (fun s_1 => Gr j u (x + (Jw j) s_1) + ((s ^ 2 - s) * ir w (x + (Jw j) s_1) ^ 2 - 2 * z * (1 - s) * ir w (x + (Jw j) s_1) + z ^ 2) * u (x + (Jw j) s_1) ^ 2) volume → 0 ≤ ∫ (s_1 : Space), Gr j u (x + (Jw j) s_1) + ((s ^ 2 - s) * ir w (x + (Jw j) s_1) ^ 2 - 2 * z * (1 - s) * ir w (x + (Jw j) s_1) + z ^ 2) * u (x + (Jw j) s_1) ^ 2
    simp only [h.sl,ir,map_add,k,BJ,e,one_smul,zero_add]; /-> ⊢ Integrable (fun s_1 => gr (fun s => u (x + (Jw j) s)) s_1 + ((s ^ 2 - s) * ‖s_1‖⁻¹ ^ 2 - 2 * z * (1 - s) * ‖s_1‖⁻¹ + z ^ 2) * u (x + (Jw j) s_1) ^ 2) volume → 0 ≤ ∫ (s_1 : Space), gr (fun s => u (x + (Jw j) s)) s_1 + ((s ^ 2 - s) * ‖s_1‖⁻¹ ^ 2 - 2 * z * (1 - s) * ‖s_1‖⁻¹ + z ^ 2) * u (x + (Jw j) s_1) ^ 2 -/ exact barta (h.f e x) s z
omit e in
lemma Cc.dist {Φ : X → ℝ} (c : Continuous Φ) (I : Integrable fun x => Φ x^2) (g : BoundedContinuousFunction X ℝ) : Integrable fun x => (u x-Φ x*g x)^2 :=
  ((((hi h.q).sub (hi (h.m (f:=fun x => 2*Φ x*g x) (by fun_prop)))).add (hi (I.bdd_mul (g*g).continuous.aestronglyMeasurable (.of_forall (g*g).norm_coe_le_norm)))).to fun x => by simp; ring).i
lemma step {γ χ} (G : GS γ χ) {Φ F : X → ℝ} (c : Continuous Φ) (I : Integrable fun x => Φ x^2) (hΦ : ∀ x, Bw w x=0 → ∃ k, ∀ s, Φ (x+Jw j s)=k*χ ‖s‖)
    {a Δ : ℝ} (p : 0 ≤ Δ) (hF : HI volume F a) (l : ∀ x, Bw w x=0 → ∃ q, HI volume (fun s => F (x+Jw j s)) q ∧ Δ*vr χ (fun s => u (x+Jw j s)) ≤ q) (g : BoundedContinuousFunction X ℝ) :
    ∃ g' : BoundedContinuousFunction X ℝ, (∀ x, g' x = ∫ s, g (x+Jw j (s-Bw w x))*χ ‖s‖^2) ∧ Δ*(∫ x, (u x-Φ x*g' x)^2) ≤ a+Δ*∫ x, (u x-Φ x*g x)^2 := by
  have cc := G.c
  --> cc : Continuous χ
  have b (y) (s : Space) : ‖g y*χ ‖s‖^2‖ ≤ ‖g‖*χ ‖s‖^2 := by rw [norm_mul,norm_of_nonneg (sq_nonneg _)]; gcongr; /-> ⊢ ‖g y‖ ≤ ‖g‖ -/ exact g.norm_coe_le_norm _
  obtain ⟨g',E⟩ : ∃ g' : BoundedContinuousFunction X ℝ, ∀ x, g' x = ∫ s, g (x+Jw j (s-Bw w x))*χ ‖s‖^2 :=
    ⟨.ofNormedAddCommGroup (fun x => ∫ s, g (x+Jw j (s-Bw w x))*χ ‖s‖^2) (continuous_of_dominated (fun x => Continuous.aestronglyMeasurable (by fun_prop)) (fun x => .of_forall fun s => b _ s) (G.n.mul _).i (.of_forall fun s => by fun_prop)) _ (fun x => norm_integral_le_of_norm_le (G.n.mul _).i (.of_forall fun s => b _ s)),fun _ => rfl⟩
  refine ⟨g',E,sub_nonneg.1 (slic e ((hF.add ((hi (h.dist c I g)).mul Δ)).sub ((hi (h.dist c I g')).mul Δ)) fun x z i => ?_)⟩
  --> x : X;  z : (Bw w) x = 0
  --> i : Integrable (fun s => F (x + (Jw j) s) + Δ * (u (x + (Jw j) s) - Φ (x + (Jw j) s) * g (x + (Jw j) s)) ^ 2 - Δ * (u (x + (Jw j) s) - Φ (x + (Jw j) s) * g' (x + (Jw j) s)) ^ 2) volume
  --> ⊢ 0 ≤ ∫ (s : Space), F (x + (Jw j) s) + Δ * (u (x + (Jw j) s) - Φ (x + (Jw j) s) * g (x + (Jw j) s)) ^ 2 - Δ * (u (x + (Jw j) s) - Φ (x + (Jw j) s) * g' (x + (Jw j) s)) ^ 2
  obtain ⟨q,Q,l⟩ := l x z
  --> q : ℝ;  Q : HI volume (fun s => F (x + (Jw j) s)) q;  l : (Δ * vr χ fun s => u (x + (Jw j) s)) ≤ q
  obtain ⟨k,hk⟩ := hΦ x z
  --> k : ℝ;  hk : ∀ (s : Space), Φ (x + (Jw j) s) = k * χ ‖s‖
  have inv (s) : g' (x+Jw j s) = g' x := by simp [E,z,BJ,e]
  have M : HI volume (fun s => g (x+Jw j s)*χ ‖s‖^2) (g' x) := ⟨dom (G.n.mul _).i (Continuous.aestronglyMeasurable (by fun_prop)) fun s => b _ s,by simp [E,z]⟩
  have f := h.f e x
  --> f : Cc fun s => u (x + (Jw j) s)
  obtain ⟨t,ht⟩ : ∃ t, t = ov χ (fun s => u (x+Jw j s))-k*g' x := ⟨_,rfl⟩
  refine le_trans (by rw [ht]; linarith) ((Q.add ((((((G.o f).sub (M.mul k)).mul (2*t)).sub (G.n.mul (t^2))).sub (G.v f (k*g' x))).mul Δ)).le (hi i) fun s => ?_)
  --> s : Space
  --> ⊢ F (x + (Jw j) s) + Δ * (2 * t * (χ ‖s‖ * u (x + (Jw j) s) - k * (g (x + (Jw j) s) * χ ‖s‖ ^ 2)) - t ^ 2 * χ ‖s‖ ^ 2 - (u (x + (Jw j) s) - k * g' x * χ ‖s‖) ^ 2) ≤ …
  rw [inv,hk]
  --> ⊢ … ≤ F (x + (Jw j) s) + Δ * (u (x + (Jw j) s) - k * χ ‖s‖ * g (x + (Jw j) s)) ^ 2 - Δ * (u (x + (Jw j) s) - k * χ ‖s‖ * g' x) ^ 2
  linarith [mul_nonneg p (sq_nonneg (u (x+Jw j s)-k*χ ‖s‖*g (x+Jw j s)-t*χ ‖s‖))]
end
end
noncomputable section
open MeasureTheory Real Set Filter Topology
open scoped ContDiff RealInnerProductSpace
set_option maxHeartbeats 1000000
def mp : ℝ := 0.5/0.273132
def mK : ℝ := 0.5/0.9661
def mn : ℝ := 0.5/16.4242
def ca := √(mp/2)
def cd := √(mK+mn)
def cc := mn/cd
def cb := √(mp/2+mn-mn*mn/(mK+mn))
lemma cpos : 0<ca ∧ 0<cb ∧ 0<cd := by refine ⟨?_,?_,?_⟩ <;> apply sqrt_pos.2 <;> norm_num [mp,mK,mn]
lemma crel : mp=2*ca^2 ∧ mn=cc*cd ∧ mK=cd^2-cc*cd ∧ cb^2=ca^2+cc*cd-cc^2 := by
  have a : ca^2=_ := sq_sqrt (sqrt_pos.1 cpos.1).le
  --> a : ca ^ 2 = mp / 2
  have b : cb^2=_ := sq_sqrt (sqrt_pos.1 cpos.2.1).le
  --> b : cb ^ 2 = mp / 2 + mn - mn * mn / (mK + mn)
  have d : cd^2=_ := sq_sqrt (sqrt_pos.1 cpos.2.2).le
  --> d : cd ^ 2 = mK + mn
  rw [cc,div_mul_cancel₀ _ cpos.2.2.ne',div_pow,a,b,d]; /-> ⊢ mp = 2 * (mp / 2) ∧ mn = mn ∧ mK = mK + mn - mn ∧ mp / 2 + mn - mn * mn / (mK + mn) = mp / 2 + mn - mn ^ 2 / (mK + mn) -/ norm_num [mp,mK,mn]
def ww (p : ℕ) : V3 := ![if p=0 ∨ p=4 then ca else if p=2 then 0 else if p=3 then 2*ca else -ca,if p=2 ∨ p=3 then 0 else cb,if p<2 then cc else if p=2 then cd else if p=3 then 0 else cc-cd]
def qq (p : ℕ) : ℝ := if p<3 then -4 else 1
def j0 : V3 := ![1/(2*ca),1/(2*cb),0]
def j1 : V3 := ![-1/(2*ca),1/(2*cb),0]
def j2 : V3 := ![0,-cc/(cb*cd),1/cd]
lemma w345 : ww 3=ww 0-ww 1 ∧ ww 4=ww 0-ww 2 ∧ ww 5=ww 1-ww 2 := by simp [ww,two_mul]
@[simp] lemma wj : ww 0 ⬝ᵥ j0=1 ∧ ww 1 ⬝ᵥ j1=1 ∧ ww 2 ⬝ᵥ j2=1 ∧ ww 0 ⬝ᵥ j1=0 ∧ ww 0 ⬝ᵥ j2=0 ∧ ww 1 ⬝ᵥ j0=0 ∧ ww 1 ⬝ᵥ j2=0 ∧ ww 2 ⬝ᵥ j0=0 ∧ ww 2 ⬝ᵥ j1=0 := by
  obtain ⟨a,b,d⟩ := cpos
  --> a : 0 < ca;  b : 0 < cb;  d : 0 < cd
  and_intros <;> simp [ww,j0,j1,j2] <;> field_simp <;> ring
lemma wn (p) : ww p ≠ 0 := fun h => by
  --> ⊢ False
  obtain ⟨a,b,d⟩ := cpos
  --> a : 0 < ca;  b : 0 < cb;  d : 0 < cd
  simp [ww,b.ne'] at h; /-> h : (if p = 0 ∨ p = 4 then ca else if p = 2 then 0 else if p = 3 then 2 * ca else -ca) = 0 ∧ (¬p = 2 → p = 3) ∧ (if p ≤ 1 then cc else if p = 2 then cd else if p = 3 then 0 else cc - cd) = 0 -/ grind
lemma wd (p) : ∃ j, ww p ⬝ᵥ j=1 := ⟨(ww p ⬝ᵥ ww p)⁻¹•ww p,by simp [wn p]⟩
lemma Bsub (a b x) : Bw (a-b) x = Bw a x-Bw b x := by ext; /-> i✝ : Fin 3  ⊢ ((Bw (a - b)) x).ofLp i✝ = ((Bw a) x - (Bw b) x).ofLp i✝ -/ simp [sub_mul]
lemma Jadd (a b x) : Jw (a+b) x = Jw a x+Jw b x := by ext; /-> i✝ : Fin 3 × Fin 3  ⊢ ((Jw (a + b)) x).ofLp i✝ = ((Jw a) x + (Jw b) x).ofLp i✝ -/ simp [add_mul]
lemma cpl (x : X) : Jw j0 (Bw (ww 0) x)+Jw j1 (Bw (ww 1) x)+Jw j2 (Bw (ww 2) x) = x := by
  obtain ⟨a,b,d⟩ := cpos
  --> a : 0 < ca;  b : 0 < cb;  d : 0 < cd
  ext ⟨i,k⟩; /-> i k : Fin 3  ⊢ ((Jw j0) ((Bw (ww 0)) x) + (Jw j1) ((Bw (ww 1)) x) + (Jw j2) ((Bw (ww 2)) x)).ofLp (i, k) = x.ofLp (i, k) -/ fin_cases i <;> simp [ww,j0,j1,j2,Fin.sum_univ_three] <;> field_simp <;> ring
def eX (p : Fin 3×Fin 3) : X := EuclideanSpace.single p 1
lemma Jee (j k) : Jw j (ee k) = ∑ i, j i•eX (i,k) := by ext ⟨a,b⟩; /-> a b : Fin 3  ⊢ ((Jw j) (ee k)).ofLp (a, b) = (∑ i, j i • eX (i, k)).ofLp (a, b) -/ by_cases h : b=k <;> simp [eX,h,Pi.single_apply]
lemma kin (l : X →L[ℝ] ℝ) : ∑ p, l (eX p)^2 = ∑ k, (mp*(l (Jw j0 (ee k))^2+l (Jw j1 (ee k))^2)+mK*l (Jw j2 (ee k))^2+mn*l (Jw (j0+j1+j2) (ee k))^2) := by
  rw [Fintype.sum_prod_type_right]; congr 1; ext k
  --> k : Fin 3  ⊢ ∑ x, l (eX (x, k)) ^ 2 = … + …
  obtain ⟨a,b,d⟩ := cpos
  --> a : 0 < ca;  b : 0 < cb;  d : 0 < cd
  obtain ⟨p,q,r,s⟩ := crel
  --> p : mp = 2 * ca ^ 2;  q : mn = cc * cd;  r : mK = cd ^ 2 - cc * cd
  --> s : cb ^ 2 = ca ^ 2 + cc * cd - cc ^ 2
  linear_combination (norm:=skip) (l (eX (1,k))/cb)^2*s
  --> ⊢ ∑ x, l (eX (x, k)) ^ 2 + (l (eX (1, k)) / cb) ^ 2 * (ca ^ 2 + cc * cd - cc ^ 2) - (… + (l (eX (1, k)) / cb) ^ 2 * cb ^ 2) = 0
  simp only [Jadd,map_add]; simp [Jee,Fin.sum_univ_three,j0,j1,j2,p,q,r]; field_simp; ring
def Vp (x : X) := ∑ p ∈ Finset.range 6, qq p*ir (ww p) x
@[fun_prop] lemma Vm : Measurable Vp := by unfold Vp; /-> ⊢ Measurable fun x => ∑ p ∈ Finset.range 6, qq p * ir (ww p) x -/ fun_prop
lemma Ve (x) : Vp x = -4*(ir (ww 0) x+ir (ww 1) x+ir (ww 2) x)+ir (ww 3) x+ir (ww 4) x+ir (ww 5) x := by simp [Vp,Finset.sum_range_succ,qq]; /-> ⊢ -(4 * ir (ww 0) x) + -(4 * ir (ww 1) x) + -(4 * ir (ww 2) x) = -(4 * …) -/ ring
lemma irp (w x) : 0 ≤ ir w x := by unfold ir; /-> ⊢ 0 ≤ ‖(Bw w) x‖⁻¹ -/ positivity
def TT (u : X → ℝ) := ∑ p, ∫ x, dd u (eX p) x^2
def VV (u : X → ℝ) := ∫ x, Vp x*u x^2
def WW (c : ℝ) (u : X → ℝ) := ∫ x, (Vp x+c)^2*u x^2
def QQ (l : ℝ) (u : X → ℝ) := TT u+VV u-l*NN u
def fx (x : X) : X := .toLp 2 fun p => if p.1=0 then -x p else x p
lemma fxn (x) : ‖fx x‖=‖x‖ := by simp [EuclideanSpace.norm_eq,fx]
def fxe : X ≃ₗᵢ[ℝ] X := LinearIsometry.toLinearIsometryEquiv ⟨⟨⟨fx,by intros; ext; simp [fx]; split_ifs <;> ring⟩,by intros; ext; simp [fx]⟩,fxn⟩ rfl
lemma GGp (j u) : 0 ≤ GG j u := integral_nonneg fun x => by unfold Gr; /-> ⊢ 0 x ≤ ∑ k, dd u ((Jw j) (ee k)) x ^ 2 -/ positivity
lemma NNp (u) : 0 ≤ NN u := integral_nonneg fun x => by positivity
section
variable {u : X → ℝ} (h : Cc u)
include h
lemma Cc.T : HI volume (fun x => ∑ p, dd u (eX p) x^2) (TT u) := HI.su fun p => hi (h.d _).q
lemma Cc.Te : TT u = mp*(GG j0 u+GG j1 u)+mK*GG j2 u+mn*GG (j0+j1+j2) u :=
  h.T.e.symm.trans ((((((h.G _).add (h.G _)).mul _).add ((h.G _).mul _)).add ((h.G _).mul _)).to fun x => by simp only [dd,kin,Gr,Fin.sum_univ_three]; ring).e
lemma Cc.d1 (p) : HI volume (fun x => ir (ww p) x*u x^2) (C1 (ww p) u) := h.c1 (wd p).choose_spec
lemma Cc.d2 (p) : HI volume (fun x => (ir (ww p) x*u x)^2) (C2 (ww p) u) := h.c2 (wd p).choose_spec
lemma Cc.V : HI volume (fun x => Vp x*u x^2) (-4*(C1 (ww 0) u+C1 (ww 1) u+C1 (ww 2) u)+C1 (ww 3) u+C1 (ww 4) u+C1 (ww 5) u) :=
  (((((((h.d1 0).add (h.d1 1)).add (h.d1 2)).mul _).add (h.d1 3)).add (h.d1 4)).add (h.d1 5)).to fun x => by rw [Ve]; /-> ⊢ (-4 * (ir (ww 0) x + ir (ww 1) x + ir (ww 2) x) + ir (ww 3) x + ir (ww 4) x + ir (ww 5) x) * u x ^ 2 = -4 * (ir (ww 0) x * u x ^ 2 + ir (ww 1) x * u x ^ 2 + ir (ww 2) x * u x ^ 2) + ir (ww 3) x * u x ^ 2 + ir (ww 4) x * u x ^ 2 + ir (ww 5) x * u x ^ 2 -/ ring
lemma Cc.weak : 0 ≤ 0.05*TT u+VV u+243*NN u := by
  have p (i) := (h.d1 i).pos fun x => mul_nonneg (irp _ _) (sq_nonneg _)
  --> p : ∀ (i : ℕ), 0 ≤ C1 (ww i) u
  rw [h.Te,VV,h.V.e,mp,mK,mn]
  --> ⊢ 0 ≤ 5e-2 * (0.5 / 0.273132 * (GG j0 u + GG j1 u) + 0.5 / 0.9661 * GG j2 u + 0.5 / 16.4242 * GG (j0 + j1 + j2) u) + (-4 * (C1 (ww 0) u + C1 (ww 1) u + C1 (ww 2) u) + C1 (ww 3) u + C1 (ww 4) u + C1 (ww 5) u) + 243 * NN u
  linarith [h.ba wj.1 0 21.851,h.ba wj.2.1 0 21.851,h.ba wj.2.2.1 0 77.3,p 3,p 4,p 5,GGp j0 u,GGp j1 u,GGp j2 u,GGp (j0+j1+j2) u,NNp u]
lemma Cc.W (z t : ℝ) (p : 0<t) : WW (4*z) u ≤ (1+t)*16*(C2 (ww 2) u-2*z*C1 (ww 2) u+z^2*NN u)+(1+1/t)*(146*(GG j0 u+GG j1 u)) := by
  have I := ((((h.d2 2).sub ((h.d1 2).mul (2*z))).add (h.N.mul (z^2))).mul ((1+t)*16)).add (((((h.d2 0).add (h.d2 1)).mul 32).add ((((h.d2 3).add (h.d2 4)).add (h.d2 5)).mul 3)).mul (1+1/t))
  refine (integral_mono_of_nonneg (.of_forall fun x => by positivity) I.i (.of_forall fun x => ?_)).trans ?_
  --> x : X
  --> ⊢ (Vp x + 4 * z) ^ 2 * u x ^ 2 ≤ (fun x => (1 + t) * 16 * ((ir (ww 2) x * u x) ^ 2 - 2 * z * (ir (ww 2) x * u x ^ 2) + z ^ 2 * u x ^ 2) + (1 + 1 / t) * (32 * ((ir (ww 0) x * u x) ^ 2 + (ir (ww 1) x * u x) ^ 2) + 3 * ((ir (ww 3) x * u x) ^ 2 + (ir (ww 4) x * u x) ^ 2 + (ir (ww 5) x * u x) ^ 2))) x
  · have K (a b c d e f : ℝ) (l : 0 ≤ (a+b)*(d+e+f)) : (-4*(a+b+c)+d+e+f+4*z)^2 ≤ (1+t)*16*(c-z)^2+(1+1/t)*(32*(a^2+b^2)+3*(d^2+e^2+f^2)) := by
      have : 0 ≤ (4*t*(c-z)+d+e+f-4*(a+b))^2/t+(1+1/t)*(16*(a-b)^2+(d-e)^2+(d-f)^2+(e-f)^2+8*((a+b)*(d+e+f))) := by generalize (a+b)*(d+e+f)=r at l; /-> r : ℝ;  l : 0 ≤ r  ⊢ 0 ≤ … + (1 + 1 / t) * (… + 8 * r) -/ positivity
      rw [←sub_nonneg]; refine this.trans_eq ?_; field_simp; /-> ⊢ (4 * t * (c - z) + d + e + f - 4 * (a + b)) ^ 2 + (t + 1) * (16 * (a - b) ^ 2 + (d - e) ^ 2 + (d - f) ^ 2 + (e - f) ^ 2 + (a + b) * 8 * (d + e + f)) = t * (c - z) ^ 2 * 16 * (1 + t) + (t + 1) * … - t * (-(4 * (a + b + c)) + d + e + f + 4 * z) ^ 2 -/ ring
    simp only [Ve]
    --> ⊢ (-4 * (ir (ww 0) x + ir (ww 1) x + ir (ww 2) x) + ir (ww 3) x + ir (ww 4) x + ir (ww 5) x + 4 * z) ^ 2 * u x ^ 2 ≤ …
    linear_combination u x^2*K (ir (ww 0) x) (ir (ww 1) x) (ir (ww 2) x) (ir (ww 3) x) (ir (ww 4) x) (ir (ww 5) x) (by unfold ir; /-> ⊢ 0 ≤ (‖(Bw (ww 0)) x‖⁻¹ + ‖(Bw (ww 1)) x‖⁻¹) * (‖(Bw (ww 3)) x‖⁻¹ + ‖(Bw (ww 4)) x‖⁻¹ + ‖(Bw (ww 5)) x‖⁻¹) -/ positivity)
  --> ⊢ ∫ (a : X), (1 + t) * 16 * ((ir (ww 2) a * u a) ^ 2 - 2 * z * (ir (ww 2) a * u a ^ 2) + z ^ 2 * u a ^ 2) + (1 + 1 / t) * (32 * ((ir (ww 0) a * u a) ^ 2 + (ir (ww 1) a * u a) ^ 2) + 3 * ((ir (ww 3) a * u a) ^ 2 + (ir (ww 4) a * u a) ^ 2 + (ir (ww 5) a * u a) ^ 2)) ≤ …
  rw [I.e]; gcongr _+_*?_
  --> ⊢ 32 * (C2 (ww 0) u + C2 (ww 1) u) + 3 * (C2 (ww 3) u + C2 (ww 4) u + C2 (ww 5) u) ≤ 146 * (GG j0 u + GG j1 u)
  have H (p j) (e : ww p ⬝ᵥ j=1) := h.ba e (1/2) 0
  --> H : ∀ (p : ℕ) (j : Fin 3 → ℝ), ww p ⬝ᵥ j = 1 → 0 ≤ GG j u + ((1 / 2) ^ 2 - 1 / 2) * C2 (ww p) u - 2 * 0 * (1 - 1 / 2) * C1 (ww p) u + 0 ^ 2 * NN u
  have : GG (-j1) u = GG j1 u := by simp [GG,Gr,dd,show ∀ x, Jw (-j1) x = -Jw j1 x by intro x; ext; /-> x : Space;  i✝ : Fin 3 × Fin 3  ⊢ ((Jw (-j1)) x).ofLp i✝ = (-(Jw j1) x).ofLp i✝ -/ simp]
  linarith [H 0 j0 (by simp),H 1 j1 (by simp),H 3 j0 (by simp [w345]),H 3 (-j1) (by simp [w345]),H 4 j0 (by simp [w345]),H 5 j1 (by simp [w345])]
end
def Wc (z cap r : ℝ) := min cap (√(r^2+3/z^2))⁻¹
lemma crude0 {z cap α β e Δ r0 k : ℝ} {g a b} (hz : 0<z) (hc : 0 ≤ cap) (hα : 0<α) (hβ : 0 ≤ β) (hΔ : 0 ≤ Δ) (hk : 0<k) (gk : ∀ r, k ≤ g r)
    (R : RD g (fun r => (Wc z cap r-4*r⁻¹-e)/α) (Δ/α) r0 a b) (l : Δ+2*cap ≤ β*(3/4*z^2)) :
    ∃ Φ : X → ℝ, Continuous Φ ∧ Integrable (fun x => Φ x^2) ∧ ∃ C : ℝ, ∀ u, Cc u →
    (Δ+2*e-β*z^2)*NN u ≤ α*(GG j0 u+GG j1 u)+β*GG j2 u+(4-2*z*β)*C1 (ww 2) u+VV u+C*(∫ x, Φ x*u x)^2 := by
  obtain ⟨ψ,P⟩ : ∃ ψ, GS g ψ := ⟨_,(mkGS R.cg hk gk).choose_spec⟩
  obtain ⟨χ,K,kk⟩ := kaon hz
  --> χ : ℝ → ℝ;  K : GS (fun x => z) χ
  --> kk : ∀ (u : Space → ℝ), Cc u → 3 / 4 * z ^ 2 * vr χ u ≤ ∫ (x : Space), gr u x + (z ^ 2 - 2 * z * ‖x‖⁻¹) * u x ^ 2 ∧ ∀ (y : Space) (W : ℝ), 0 ≤ W → W ^ 2 * (‖y‖ ^ 2 + 3 / z ^ 2) ≤ 1 → W * ov χ u ^ 2 ≤ ∫ (x : Space), ‖x - y‖⁻¹ * u x ^ 2
  have c1 := P.c; have c2 := K.c
  --> c1 : Continuous ψ;  c2 : Continuous χ
  let Φ (x : X) := ψ ‖Bw (ww 0) x‖*(ψ ‖Bw (ww 1) x‖*χ ‖Bw (ww 2) x‖)
  have c : Continuous Φ := by fun_prop
  have n (x) : Φ x ≠ 0 := (mul_pos (P.p _) (mul_pos (P.p _) (K.p _))).ne'
  let E : X ≃L[ℝ] Space×Space×Space := LinearEquiv.toContinuousLinearEquiv {
    toLinearMap := ((Bw (ww 0)).prod ((Bw (ww 1)).prod (Bw (ww 2)))).toLinearMap
    invFun := fun p => Jw j0 p.1+Jw j1 p.2.1+Jw j2 p.2.2
    left_inv := cpl
    right_inv := fun p => by simp [BJ] }
  have i1 := Measure.prod.instIsAddHaarMeasure (volume : Measure Space) (volume : Measure Space)
  --> i1 : (volume.prod volume).IsAddHaarMeasure
  have i2 := Measure.prod.instIsAddHaarMeasure (volume : Measure Space) ((volume : Measure Space).prod (volume : Measure Space))
  --> i2 : (volume.prod (volume.prod volume)).IsAddHaarMeasure
  obtain ⟨N,pN,T⟩ := transp volume (volume.prod (volume.prod volume)) E
  --> N : ℝ;  pN : N > 0
  --> T : ∀ (f : Space × Space × Space → ℝ) (a : ℝ), HI (volume.prod (volume.prod volume)) f a → HI volume (fun x => f (E x)) (N * a)
  have HP {A B : Type} [MeasurableSpace A] [MeasurableSpace B] {μ : Measure A} {ν : Measure B} [SFinite μ] [SFinite ν] {f g} (a : HI μ f 1) (b : HI ν g 1) : HI (μ.prod ν) (fun p => f p.1*g p.2) 1 := ⟨a.i.mul_prod b.i,by rw [integral_prod_mul,a.e,b.e,mul_one]⟩
  have I : HI volume (fun x => Φ x^2) (N*1) := (T _ _ (HP P.n (HP P.n K.n))).to fun x => by simp only [Φ,mul_pow]; /-> x : X  ⊢ ψ ‖(Bw (ww 0)) x‖ ^ 2 * (ψ ‖(Bw (ww 1)) x‖ ^ 2 * χ ‖(Bw (ww 2)) x‖ ^ 2) = ψ ‖(E x).1‖ ^ 2 * (ψ ‖(E x).2.1‖ ^ 2 * χ ‖(E x).2.2‖ ^ 2) -/ rfl
  refine ⟨Φ,c,I.i,Δ/N,fun u h => ?_⟩
  --> u : X → ℝ;  h : Cc u  ⊢ (Δ + 2 * e - β * z ^ 2) * NN u ≤ … + Δ / N * (∫ (x : X), Φ x * u x) ^ 2
  have cW : Continuous (Wc z cap) := by unfold Wc; /-> ⊢ Continuous fun r => min cap (√(r ^ 2 + 3 / z ^ 2))⁻¹ -/ fun_prop (disch:=intros;/-> ⊢ √(x✝ ^ 2 + 3 / z ^ 2) ≠ 0 -/ positivity)
  have IW (w) := hi (h.w (f:=fun x => Wc z cap ‖Bw w x‖) (by fun_prop))
  --> IW : ∀ (w : V3), HI volume (fun x => Wc z cap ‖(Bw w) x‖ * u x ^ 2) (∫ (x : X), Wc z cap ‖(Bw w) x‖ * u x ^ 2)
  have pi {w j} (d : w ⬝ᵥ j=1) (s) := step h d P c I.i s hΔ (((((h.G j).mul α).add (IW w)).sub ((h.c1 d).mul 4)).sub (h.N.mul e)) fun x o => by
    --> w j : Fin 3 → ℝ;  d : w ⬝ᵥ j = 1
    --> s : ∀ (x : X), (Bw w) x = 0 → ∃ k, ∀ (s : Space), Φ (x + (Jw j) s) = k * ψ ‖s‖;  x : X
    --> o : (Bw w) x = 0
    --> ⊢ ∃ q, HI volume (fun s => α * Gr j u (x + (Jw j) s) + Wc z cap ‖(Bw w) (x + (Jw j) s)‖ * u (x + (Jw j) s) ^ 2 - 4 * (ir w (x + (Jw j) s) * u (x + (Jw j) s) ^ 2) - e * u (x + (Jw j) s) ^ 2) q ∧ (Δ * vr ψ fun s => u (x + (Jw j) s)) ≤ q
    have f := h.f d x
    --> f : Cc fun s => u (x + (Jw j) s)
    have J := ((((hi f.g).mul α).add (hi (f.w (f:=fun s => Wc z cap ‖s‖) (by fun_prop)))).sub ((hi (f.u 0)).mul 4)).sub ((hi f.q).mul e)
    --> J : HI volume (fun x_1 => α * gr (fun s => u (x + (Jw j) s)) x_1 + Wc z cap ‖x_1‖ * u (x + (Jw j) x_1) ^ 2 - 4 * (‖x_1 - 0‖⁻¹ * u (x + (Jw j) x_1) ^ 2) - e * u (x + (Jw j) x_1) ^ 2) ((((α * ∫ (x_1 : Space), gr (fun s => u (x + (Jw j) s)) x_1) + ∫ (x_1 : Space), Wc z cap ‖x_1‖ * u (x + (Jw j) x_1) ^ 2) - 4 * ∫ (x_1 : Space), ‖x_1 - 0‖⁻¹ * u (x + (Jw j) x_1) ^ 2) - e * ∫ (x_1 : Space), u (x + (Jw j) x_1) ^ 2)
    refine ⟨_,J.to fun s => by simp [h.sl,ir,o,BJ,d],?_⟩
    --> ⊢ … ≤ (((α * ∫ (x_1 : Space), gr (fun s => u (x + (Jw j) s)) x_1) + ∫ (x_1 : Space), Wc z cap ‖x_1‖ * u (x + (Jw j) x_1) ^ 2) - 4 * ∫ (x_1 : Space), ‖x_1 - 0‖⁻¹ * u (x + (Jw j) x_1) ^ 2) - e * ∫ (x_1 : Space), u (x + (Jw j) x_1) ^ 2
    have := gap R P (by positivity) f ((J.mul α⁻¹).to fun s => by rw [sub_zero]; generalize ‖s‖⁻¹=r; field_simp; /-> s : Space;  r : ℝ  ⊢ gr (fun s => u (x + (Jw j) s)) s * α + (Wc z cap ‖s‖ - 4 * r - e) * u (x + (Jw j) s) ^ 2 = gr (fun s => u (x + (Jw j) s)) s * α + Wc z cap ‖s‖ * u (x + (Jw j) s) ^ 2 - 4 * r * u (x + (Jw j) s) ^ 2 - e * u (x + (Jw j) s) ^ 2 -/ ring)
    --> this : (Δ / α * vr ψ fun s => u (x + (Jw j) s)) ≤ α⁻¹ * ((((α * ∫ (x_1 : Space), gr (fun s => u (x + (Jw j) s)) x_1) + ∫ (x_1 : Space), Wc z cap ‖x_1‖ * u (x + (Jw j) x_1) ^ 2) - 4 * ∫ (x_1 : Space), ‖x_1 - 0‖⁻¹ * u (x + (Jw j) x_1) ^ 2) - e * ∫ (x_1 : Space), u (x + (Jw j) x_1) ^ 2)
    rwa [le_inv_mul_iff₀ hα,←mul_assoc,mul_div_cancel₀ _ hα.ne'] at this
  --> pi : ∀ {w j : Fin 3 → ℝ}, w ⬝ᵥ j = 1 → (∀ (x : X), (Bw w) x = 0 → ∃ k, ∀ (s : Space), Φ (x + (Jw j) s) = k * ψ ‖s‖) → ∀ (g : BoundedContinuousFunction X ℝ), ∃ g', (∀ (x : X), g' x = ∫ (s : Space), g (x + (Jw j) (s - (Bw w) x)) * ψ ‖s‖ ^ 2) ∧ Δ * ∫ (x : X), (u x - Φ x * g' x) ^ 2 ≤ (α * GG j u + ∫ (x : X), Wc z cap ‖(Bw w) x‖ * u x ^ 2) - 4 * C1 w u - e * NN u + Δ * ∫ (x : X), (u x - Φ x * g x) ^ 2
  let g0 := ofCompactSupport (fun x => u x*(Φ x)⁻¹) (h.c.mul (c.inv₀ n)) h.k.mul_right
  obtain ⟨g1,e1,l1⟩ := pi wj.1 (fun x o => ⟨ψ ‖Bw (ww 1) x‖*χ ‖Bw (ww 2) x‖,fun s => by simp [Φ,o,BJ]; ring⟩) g0
  --> g1 : BoundedContinuousFunction X ℝ
  --> e1 : ∀ (x : X), g1 x = ∫ (s : Space), g0 (x + (Jw j0) (s - (Bw (ww 0)) x)) * ψ ‖s‖ ^ 2
  --> l1 : Δ * ∫ (x : X), (u x - Φ x * g1 x) ^ 2 ≤ (α * GG j0 u + ∫ (x : X), Wc z cap ‖(Bw (ww 0)) x‖ * u x ^ 2) - 4 * C1 (ww 0) u - e * NN u + Δ * ∫ (x : X), (u x - Φ x * g0 x) ^ 2
  obtain ⟨g2,e2,l2⟩ := pi wj.2.1 (fun x o => ⟨ψ ‖Bw (ww 0) x‖*χ ‖Bw (ww 2) x‖,fun s => by simp [Φ,o,BJ]; ring⟩) g1
  --> g2 : BoundedContinuousFunction X ℝ
  --> e2 : ∀ (x : X), g2 x = ∫ (s : Space), g1 (x + (Jw j1) (s - (Bw (ww 1)) x)) * ψ ‖s‖ ^ 2
  --> l2 : Δ * ∫ (x : X), (u x - Φ x * g2 x) ^ 2 ≤ (α * GG j1 u + ∫ (x : X), Wc z cap ‖(Bw (ww 1)) x‖ * u x ^ 2) - 4 * C1 (ww 1) u - e * NN u + Δ * ∫ (x : X), (u x - Φ x * g1 x) ^ 2
  obtain ⟨g3,e3,l3⟩ := step h wj.2.2.1 K c I.i (fun x o => ⟨ψ ‖Bw (ww 0) x‖*ψ ‖Bw (ww 1) x‖,fun s => by simp [Φ,o,BJ]; ring⟩) hΔ
    ((((((h.G j2).add (h.N.mul (z^2))).sub ((h.d1 2).mul (2*z))).mul β).add ((h.d1 4).sub (IW (ww 0)))).add ((h.d1 5).sub (IW (ww 1)))) (fun x o => by
      --> x : X;  o : (Bw (ww 2)) x = 0  ⊢ (long)
      have f := h.f wj.2.2.1 x
      --> f : Cc fun s => u (x + (Jw j2) s)  ⊢ (long)
      obtain ⟨k1,k2⟩ := kk _ f
      --> k1 : (3 / 4 * z ^ 2 * vr χ fun s => u (x + (Jw j2) s)) ≤ ∫ (x_1 : Space), gr (fun s => u (x + (Jw j2) s)) x_1 + (z ^ 2 - 2 * z * ‖x_1‖⁻¹) * u (x + (Jw j2) x_1) ^ 2
      --> k2 : ∀ (y : Space) (W : ℝ), 0 ≤ W → W ^ 2 * (‖y‖ ^ 2 + 3 / z ^ 2) ≤ 1 → W * (ov χ fun s => u (x + (Jw j2) s)) ^ 2 ≤ ∫ (x_1 : Space), ‖x_1 - y‖⁻¹ * u (x + (Jw j2) x_1) ^ 2
      --> ⊢ (long)
      have J := ((hi f.g).add ((hi f.q).mul (z^2))).sub ((hi (f.u 0)).mul (2*z))
      --> J : HI volume (fun x_1 => gr (fun s => u (x + (Jw j2) s)) x_1 + z ^ 2 * u (x + (Jw j2) x_1) ^ 2 - 2 * z * (‖x_1 - 0‖⁻¹ * u (x + (Jw j2) x_1) ^ 2)) (((∫ (x_1 : Space), gr (fun s => u (x + (Jw j2) s)) x_1) + z ^ 2 * ∫ (x_1 : Space), u (x + (Jw j2) x_1) ^ 2) - 2 * z * ∫ (x_1 : Space), ‖x_1 - 0‖⁻¹ * u (x + (Jw j2) x_1) ^ 2)
      --> ⊢ (long)
      rw [(J.to fun s => by rw [sub_zero]; ring).e] at k1
      --> k1 : … ≤ ((∫ (x_1 : Space), gr (fun s => u (x + (Jw j2) s)) x_1) + z ^ 2 * ∫ (x_1 : Space), u (x + (Jw j2) x_1) ^ 2) - 2 * z * ∫ (x_1 : Space), ‖x_1 - 0‖⁻¹ * u (x + (Jw j2) x_1) ^ 2
      --> ⊢ (long)
      have U (y) := (hi (f.u y)).sub ((hi f.q).mul (Wc z cap ‖y‖))
      --> U : ∀ (y : Space), HI volume (fun x_1 => ‖x_1 - y‖⁻¹ * u (x + (Jw j2) x_1) ^ 2 - Wc z cap ‖y‖ * u (x + (Jw j2) x_1) ^ 2) ((∫ (x_1 : Space), ‖x_1 - y‖⁻¹ * u (x + (Jw j2) x_1) ^ 2) - Wc z cap ‖y‖ * ∫ (x_1 : Space), u (x + (Jw j2) x_1) ^ 2)
      --> ⊢ (long)
      refine ⟨_,(((J.mul β).add (U (Bw (ww 0) x))).add (U (Bw (ww 1) x))).to fun s => by simp [h.sl,ir,w345,Bsub,o,BJ,norm_sub_rev s,-Bw_ap,←sub_eq_add_neg],?_⟩
      have v := (K.v f (ov χ fun s => u (x+Jw j2 s))).pos fun _ => sq_nonneg _
      --> v : 0 ≤ (vr χ fun s => u (x + (Jw j2) s)) + ((ov χ fun s => u (x + (Jw j2) s)) - ov χ fun s => u (x + (Jw j2) s)) ^ 2
      --> ⊢ (long)
      rw [sub_self,zero_pow two_ne_zero,add_zero] at v
      --> v : 0 ≤ vr χ fun s => u (x + (Jw j2) s)  ⊢ (long)
      have p (r) : 0 ≤ Wc z cap r := by unfold Wc; /-> ⊢ 0 ≤ min cap (√(r ^ 2 + 3 / z ^ 2))⁻¹ -/ positivity
      have k3 (y) := k2 y _ (p ‖y‖) (by
        --> y : Space  ⊢ Wc z cap ‖y‖ ^ 2 * (‖y‖ ^ 2 + 3 / z ^ 2) ≤ 1
        refine (mul_le_mul_of_nonneg_right (pow_le_pow_left₀ (p _) (min_le_right _ _) 2) (by positivity)).trans ?_
        --> ⊢ (√(‖y‖ ^ 2 + 3 / z ^ 2))⁻¹ ^ 2 * (‖y‖ ^ 2 + 3 / z ^ 2) ≤ 1
        rw [inv_pow,sq_sqrt (by positivity)]; /-> ⊢ (‖y‖ ^ 2 + 3 / z ^ 2)⁻¹ * (‖y‖ ^ 2 + 3 / z ^ 2) ≤ 1 -/ exact inv_mul_le_one)
      --> k3 : ∀ (y : Space), Wc z cap ‖y‖ * (ov χ fun s => u (x + (Jw j2) s)) ^ 2 ≤ ∫ (x_1 : Space), ‖x_1 - y‖⁻¹ * u (x + (Jw j2) x_1) ^ 2
      --> ⊢ (long)
      have k4 (r) := mul_le_mul_of_nonneg_right (show Wc z cap r ≤ cap from min_le_left _ _) v
      --> k4 : ∀ (r : ℝ), (Wc z cap r * vr χ fun s => u (x + (Jw j2) s)) ≤ cap * vr χ fun s => u (x + (Jw j2) s)
      --> ⊢ (long)
      have k5 := mul_le_mul_of_nonneg_right l v
      --> k5 : ((Δ + 2 * cap) * vr χ fun s => u (x + (Jw j2) s)) ≤ β * (3 / 4 * z ^ 2) * vr χ fun s => u (x + (Jw j2) s)
      --> ⊢ (long)
      unfold vr at k1 k4 k5 ⊢
      --> k1 : 3 / 4 * z ^ 2 * ((∫ (x_1 : Space), (fun s => u (x + (Jw j2) s)) x_1 ^ 2) - (ov χ fun s => u (x + (Jw j2) s)) ^ 2) ≤ …
      --> k4 : ∀ (r : ℝ), Wc z cap r * ((∫ (x_1 : Space), (fun s => u (x + (Jw j2) s)) x_1 ^ 2) - (ov χ fun s => u (x + (Jw j2) s)) ^ 2) ≤ cap * ((∫ (x_1 : Space), (fun s => u (x + (Jw j2) s)) x_1 ^ 2) - (ov χ fun s => u (x + (Jw j2) s)) ^ 2)
      --> k5 : (Δ + 2 * cap) * ((∫ (x_1 : Space), (fun s => u (x + (Jw j2) s)) x_1 ^ 2) - (ov χ fun s => u (x + (Jw j2) s)) ^ 2) ≤ β * (3 / 4 * z ^ 2) * ((∫ (x_1 : Space), (fun s => u (x + (Jw j2) s)) x_1 ^ 2) - (ov χ fun s => u (x + (Jw j2) s)) ^ 2)
      --> ⊢ (long)
      linear_combination β*k1+k3 (Bw (ww 0) x)+k3 (Bw (ww 1) x)+k4 ‖Bw (ww 0) x‖+k4 ‖Bw (ww 1) x‖+k5) g2
  --> g3 : BoundedContinuousFunction X ℝ
  --> e3 : ∀ (x : X), g3 x = ∫ (s : Space), g2 (x + (Jw j2) (s - (Bw (ww 2)) x)) * χ ‖s‖ ^ 2
  --> l3 : Δ * ∫ (x : X), (u x - Φ x * g3 x) ^ 2 ≤ β * (GG j2 u + z ^ 2 * NN u - 2 * z * C1 (ww 2) u) + (C1 (ww 4) u - ∫ (x : X), Wc z cap ‖(Bw (ww 0)) x‖ * u x ^ 2) + (C1 (ww 5) u - ∫ (x : X), Wc z cap ‖(Bw (ww 1)) x‖ * u x ^ 2) + Δ * ∫ (x : X), (u x - Φ x * g2 x) ^ 2
  obtain ⟨t,ht⟩ : ∃ t, ∀ x, g3 x=t := ⟨g3 0,fun x => by
    --> x : X  ⊢ g3 x = g3 0
    simp only [e3,e2,e1]; congr! 10
    --> x✝² x✝¹ x✝ : Space  ⊢ (long)
    rw [←cpl x]; simp [BJ]; /-> ⊢ (Jw j0) ((Bw (ww 0)) x) + (Jw j1) ((Bw (ww 1)) x) + (Jw j2) x✝² + ((Jw j1) x✝¹ - (Jw j1) ((Bw (ww 1)) x)) + ((Jw j0) x✝ - (Jw j0) ((Bw (ww 0)) x)) = (Jw j2) x✝² + (Jw j1) x✝¹ + (Jw j0) x✝ -/ abel⟩
  have z0 (x) : u x-Φ x*g0 x=0 := by show u x-Φ x*(u x*(Φ x)⁻¹)=0; have := n x; field_simp; /-> this : Φ x ≠ 0  ⊢ u x * (1 - 1) = 0 -/ ring
  simp only [z0,zero_pow two_ne_zero,integral_zero] at l1
  --> l1 : Δ * ∫ (x : X), (u x - Φ x * g1 x) ^ 2 ≤ (α * GG j0 u + ∫ (x : X), Wc z cap ‖(Bw (ww 0)) x‖ * u x ^ 2) - 4 * C1 (ww 0) u - e * NN u + Δ * 0
  rw [(((h.N.sub ((hi (h.m c)).mul (2*t))).add (I.mul (t^2))).to fun x => by rw [ht]; ring).e] at l3
  --> l3 : Δ * ((NN u - 2 * t * ∫ (x : X), Φ x * u x) + t ^ 2 * (N * 1)) ≤ …
  have p := (h.d1 3).pos fun x => mul_nonneg (irp _ _) (sq_nonneg _)
  --> p : 0 ≤ C1 (ww 3) u
  rw [VV,h.V.e]
  --> ⊢ (Δ + 2 * e - β * z ^ 2) * NN u ≤ … + (-4 * (C1 (ww 0) u + C1 (ww 1) u + C1 (ww 2) u) + C1 (ww 3) u + C1 (ww 4) u + C1 (ww 5) u) + Δ / N * (∫ (x : X), Φ x * u x) ^ 2
  generalize ∫ x, Φ x*u x = m at *
  --> m : ℝ;  l3 : Δ * (NN u - 2 * t * m + t ^ 2 * (N * 1)) ≤ …
  --> ⊢ (Δ + 2 * e - β * z ^ 2) * NN u ≤ … + Δ / N * m ^ 2
  have : 0 ≤ Δ/N*m^2-2*Δ*t*m+Δ*t^2*N := (show 0 ≤ Δ/N*(m-t*N)^2 by positivity).trans_eq (by field_simp; /-> ⊢ Δ * (m - N * t) ^ 2 = Δ * (m * (m - N * t * 2) + N ^ 2 * t ^ 2) -/ ring)
  linear_combination l1+l2+l3+p+this
end
noncomputable section
open MeasureTheory Real Set Filter Topology
open scoped ContDiff RealInnerProductSpace
set_option maxHeartbeats 1000000
abbrev Lab := Fin 4 → Space
def ya (x : Lab) : X := (1000:ℝ)•(Jw j0 (x 0-x 3)+Jw j1 (x 1-x 3)+Jw j2 (x 2-x 3))
def ra (x : Lab) : Space := (273.132:ℝ)•x 0+(273.132:ℝ)•x 1+(966.1:ℝ)•x 2+(16424.2:ℝ)•x 3
lemma Bya (x) : Bw (ww 0) (ya x) = (1000:ℝ)•(x 0-x 3) ∧ Bw (ww 1) (ya x) = (1000:ℝ)•(x 1-x 3) ∧ Bw (ww 2) (ya x) = (1000:ℝ)•(x 2-x 3) := by simp [ya,BJ]
def le0 : Lab →ₗ[ℝ] Space×X := ⟨⟨fun x => (ra x,ya x),by intros; simp [ra,ya]; constructor <;> module⟩,by intros; simp [ra,ya]; /-> m✝ : ℝ;  x✝ : Lab  ⊢ (long) -/ constructor <;> module⟩
def lE : Lab ≃L[ℝ] Space×X := (le0.linearEquivOfInjective ((injective_iff_map_eq_zero _).2 fun x h => by
  --> ⊢ x = 0
  obtain ⟨r,y⟩ : ra x=0 ∧ ya x=0 := Prod.mk_eq_zero.1 h
  have b := Bya x
  --> b : (Bw (ww 0)) (ya x) = 1000 • (x 0 - x 3) ∧ (Bw (ww 1)) (ya x) = 1000 • (x 1 - x 3) ∧ (Bw (ww 2)) (ya x) = 1000 • (x 2 - x 3)
  simp [y,eq_comm (a:=(0:Space)),sub_eq_zero] at b
  --> b : x 0 = x 3 ∧ x 1 = x 3 ∧ x 2 = x 3
  simp only [ra,b,←add_smul] at r; norm_num at r
  --> r : x 3 = 0
  funext i; fin_cases i <;> simp [b,r]) (by simp [Module.finrank_pi_fintype])).toContinuousLinearEquiv
lemma lEa (x) : lE x = (ra x,ya x) := rfl
lemma pot (x) : particles.potential x = 1000*Vp (ya x) := by
  simp only [Ve,ir,w345,Bsub,Bya,←smul_sub,sub_sub_sub_cancel_right,norm_smul]
  --> ⊢ particles.potential x = 1000 * (-4 * ((‖1000‖ * ‖x 0 - x 3‖)⁻¹ + (‖1000‖ * ‖x 1 - x 3‖)⁻¹ + (‖1000‖ * ‖x 2 - x 3‖)⁻¹) + (‖1000‖ * ‖x 0 - x 1‖)⁻¹ + (‖1000‖ * ‖x 0 - x 2‖)⁻¹ + (‖1000‖ * ‖x 1 - x 2‖)⁻¹)
  simp [particles,moving,nuclearRepulsion,←Finset.filter_gt_eq_Iio,Finset.sum_filter,Fin.sum_univ_four,norm_sub_rev (x 3),norm_sub_rev (x 2) (x 0),norm_sub_rev (x 2) (x 1),norm_sub_rev (x 1) (x 0),-Fin.lt_one_iff,-Order.lt_one_iff]; /-> ⊢ ‖x 0 - x 1‖⁻¹ + (‖x 0 - x 2‖⁻¹ + ‖x 1 - x 2‖⁻¹) + (-4 / ‖x 0 - x 3‖ + -4 / ‖x 1 - x 3‖ + -4 / ‖x 2 - x 3‖) = 1000 * (-(4 * (‖x 0 - x 3‖⁻¹ * 1000⁻¹ + ‖x 1 - x 3‖⁻¹ * 1000⁻¹ + ‖x 2 - x 3‖⁻¹ * 1000⁻¹)) + ‖x 0 - x 1‖⁻¹ * 1000⁻¹ + ‖x 0 - x 2‖⁻¹ * 1000⁻¹ + ‖x 1 - x 2‖⁻¹ * 1000⁻¹) -/ ring
def dR (F : Space×X → ℝ) (p) := ∑ k, dd F (ee k,0) p^2
def dY (F : Space×X → ℝ) (p) := ∑ k, dd F (0,eX k) p^2+Vp p.2*F p^2
lemma kinl {F : Space×X → ℝ} (h : Cc F) (x) : kinetic particles.mass (fun x => F (lE x)) x+particles.potential x*F (lE x)^2 = 8968.282*dR F (lE x)+1000*dY F (lE x) := by
  have e (v) : fderiv ℝ (fun x => F (lE x)) x v = dd F (lE v) (lE x) := ddeq (h.s.comp lE.contDiff) h.s (by simp)
  simp only [kinetic,e,pot,dR,dY,dd,←ee.eq_1]
  --> ⊢ ∑ x_1, ∑ x_2, (fderiv ℝ F (lE x)) (lE (Pi.single x_1 (ee x_2))) ^ 2 / (2 * particles.mass x_1) + 1000 * Vp (ya x) * F (lE x) ^ 2 = 8968.282 * ∑ k, (fderiv ℝ F (lE x)) (ee k, 0) ^ 2 + 1000 * (∑ k, (fderiv ℝ F (lE x)) (0, eX k) ^ 2 + Vp (lE x).2 * F (lE x) ^ 2)
  generalize fderiv ℝ F (lE x) = l
  --> l : Space × X →L[ℝ] ℝ
  --> ⊢ ∑ x, ∑ x_1, l (lE (Pi.single x (ee x_1))) ^ 2 / (2 * particles.mass x) + 1000 * Vp (ya x) * F (lE x) ^ 2 = 8968.282 * ∑ k, l (ee k, 0) ^ 2 + 1000 * (∑ k, l (0, eX k) ^ 2 + Vp (lE x).2 * F (lE x) ^ 2)
  obtain ⟨a,b,rfl⟩ : ∃ a b, l = ContinuousLinearMap.coprod a b := ⟨_,_,(ContinuousLinearMap.coprod_comp_inl_inr l).symm⟩
  --> ⊢ ∑ x, ∑ x_1, (a.coprod b) (lE (Pi.single x (ee x_1))) ^ 2 / (2 * particles.mass x) + 1000 * Vp (ya x) * F (lE x) ^ 2 = 8968.282 * ∑ k, (a.coprod b) (ee k, 0) ^ 2 + 1000 * (∑ k, (a.coprod b) (0, eX k) ^ 2 + Vp (lE x).2 * F (lE x) ^ 2)
  generalize F (lE x)=f
  --> f : ℝ
  --> ⊢ … + 1000 * Vp (ya x) * f ^ 2 = … + 1000 * (∑ k, (a.coprod b) (0, eX k) ^ 2 + Vp (lE x).2 * f ^ 2)
  simp only [lEa,ContinuousLinearMap.coprod_apply,map_zero,zero_add,kin,Jadd]
  --> ⊢ ∑ x, ∑ x_1, (a (ra (Pi.single x (ee x_1))) + b (ya (Pi.single x (ee x_1)))) ^ 2 / (2 * particles.mass x) + 1000 * Vp (ya x) * f ^ 2 = 8968.282 * ∑ x, (a (ee x) + 0) ^ 2 + 1000 * (∑ x, (mp * (b ((Jw j0) (ee x)) ^ 2 + b ((Jw j1) (ee x)) ^ 2) + mK * b ((Jw j2) (ee x)) ^ 2 + mn * b ((Jw j0) (ee x) + (Jw j1) (ee x) + (Jw j2) (ee x)) ^ 2) + Vp (ya x) * f ^ 2)
  generalize Vp (ya x)=v
  --> v : ℝ  ⊢ … + 1000 * v * f ^ 2 = 8968.282 * ∑ x, (a (ee x) + 0) ^ 2 + 1000 * (… + v * f ^ 2)
  simp [Fin.sum_univ_four,Fin.sum_univ_three,ra,ya,particles,moving,mp,mK,mn]; ring
instance : (volume : Measure (Space×X)).IsAddHaarMeasure := Measure.prod.instIsAddHaarMeasure _ _
lemma dYe {F : Space×X → ℝ} (h : Cc F) (l) : ∃ q, HI volume (fun p => dY F p-l*F p^2) q ∧ q = ∫ r, QQ l fun y => F (r,y) := by
  have c := h.c
  --> c : Continuous F
  have i (p) : Integrable fun x : Space×X => ir (ww p) x.2*F x*F x := by
    obtain ⟨j,e⟩ := wd p
    --> j : Fin 3 → ℝ;  e : ww p ⬝ᵥ j = 1
    exact imul (hardy ((Bw (ww p)).comp (.snd ℝ Space X)) (fun k => (0,Jw j (ee k))) (by simp [BJ,e]) h).1 h.q (Measurable.aestronglyMeasurable (by fun_prop))
  have I : Integrable fun p => dY F p-l*F p^2 := ((((HI.su fun k => hi (h.d (0,eX k)).q).add (HI.sum (.range 6) fun p _ => (hi (i p)).mul (qq p))).sub ((hi h.q).mul l)).to fun x => by simp only [dY,Vp,Finset.sum_mul,sq,mul_assoc]).i
  refine ⟨_,hi I,(integral_prod _ I).trans ?_⟩
  --> ⊢ ∫ (x : Space) (y : X), dY F (x, y) - l * F (x, y) ^ 2 = ∫ (r : Space), QQ l fun y => F (r, y)
  congr 1; ext r
  --> r : Space  ⊢ ∫ (y : X), dY F (r, y) - l * F (r, y) ^ 2 = QQ l fun y => F (r, y)
  have k : Cc fun y => F (r,y) := ⟨h.s.comp (by fun_prop),h.k.comp_isClosedEmbedding (Function.LeftInverse.isClosedEmbedding (f:=Prod.snd) (g:=fun y : X => (r,y)) (fun _ => rfl) (by fun_prop) (by fun_prop))⟩
  refine (((k.T.add (hi k.V.i)).sub (k.N.mul l)).to fun y => ?_).e
  --> y : X
  --> ⊢ dY F (r, y) - l * F (r, y) ^ 2 = ∑ p, dd (fun y => F (r, y)) (eX p) y ^ 2 + Vp y * F (r, y) ^ 2 - l * F (r, y) ^ 2
  have this (v) : dd F (0,v) (r,y) = dd (fun y => F (r,y)) v y := ddeq h.s k.s (by simp)
  simp only [dY,this]
lemma ene : ∃ c>0, ∀ F : Space×X → ℝ, Cc F → (∫ x, F (lE x)^2) = c*(∫ p, F p^2) ∧ ∀ l, particles.energy (fun x => F (lE x)) = c*(8968.282*(∫ p, dR F p)+1000*∫ r, QQ l fun y => F (r,y))+1000*l*∫ x, F (lE x)^2 := by
  obtain ⟨c,p,T⟩ := transp volume volume lE
  --> c : ℝ;  p : c > 0
  --> T : ∀ (f : Space × X → ℝ) (a : ℝ), HI volume f a → HI volume (fun x => f (lE x)) (c * a)
  refine ⟨c,p,fun F h => ⟨(T _ _ (hi h.q)).e,fun l => ?_⟩⟩
  --> F : Space × X → ℝ;  h : Cc F;  l : ℝ
  obtain ⟨q,I,rfl⟩ := dYe h l
  --> I : HI volume (fun p => dY F p - l * F p ^ 2) (∫ (r : Space), QQ l fun y => F (r, y))
  have J : Integrable (dR F) := (HI.su fun k => hi (h.d (ee k,0)).q).i
  exact (((T _ _ (((hi J).mul _).add (I.mul _))).add ((hi (T _ _ (hi h.q)).i).mul _)).to fun x => by rw [kinl h]; ring).e
lemma ddc {E : Type} [NormedAddCommGroup E] [NormedSpace ℝ E] (c : ℝ) {u : E → ℝ} (h : ContDiff ℝ ∞ u) (v x) : dd (fun x => c*u x) v x = c*dd u v x := by rw [ddmul contDiff_const h]; /-> ⊢ dd (fun x => c) v x * u x + c * dd u v x = c * dd u v x -/ simp [dd]
lemma QQm (l c) {u : X → ℝ} (h : ContDiff ℝ ∞ u) : QQ l (fun x => c*u x) = c^2*QQ l u := by
  simp only [QQ,TT,VV,NN,ddc c h,mul_pow,mul_left_comm (Vp _),integral_const_mul,←Finset.mul_sum]; /-> ⊢ ((c ^ 2 * ∑ i, ∫ (a : X), dd u (eX i) a ^ 2) + c ^ 2 * ∫ (a : X), Vp a * u a ^ 2) - l * (c ^ 2 * ∫ (a : X), u a ^ 2) = c ^ 2 * (((∑ p, ∫ (x : X), dd u (eX p) x ^ 2) + ∫ (x : X), Vp x * u x ^ 2) - l * ∫ (x : X), u x ^ 2) -/ ring
lemma wide {n ε : ℝ} (hn : 0<n) (hε : 0<ε) : ∃ g : Space → ℝ, Cc g ∧ (∫ x, g x^2)=n ∧ (∫ x, gr g x)<ε := by
  obtain ⟨g,-,k,s,-,o⟩ := exists_contDiff_tsupport_subset (n:=⊤) (x:=(0:Space)) univ_mem
  --> g : Space → ℝ;  k : HasCompactSupport g;  s : ContDiff ℝ ∞ g;  o : g 0 = 1
  have h : Cc g := ⟨s,k⟩
  have p : 0<∫ x, g x^2 := integral_pos_of_integrable_nonneg_nonzero (x:=0) (h.c.pow 2) h.q (fun x => sq_nonneg _) (by simp [o])
  obtain ⟨t,tp,l⟩ : ∃ t>0, t^2*(n/(∫ x, g x^2)*∫ x, gr g x)<ε := (ContinuousAt.eventually_lt (x₀:=(0:ℝ)) (by fun_prop) continuousAt_const (by simpa)).exists_gt
  have s' : ContDiff ℝ ∞ fun x => g (t•x) := s.comp (by fun_prop)
  have e (v x) : dd (fun x => g (t•x)) v x = t*dd g v (t•x) := (ddeq s' s (v':=t•v) (x':=t•x) fun t => by congr 1; module).trans (by simp [dd])
  have S (f : Space → ℝ) : ∫ x, f (t•x) = (t^3)⁻¹*∫ x, f x := by rw [Measure.integral_comp_smul_of_nonneg _ _ _ (hR:=tp.le)]; /-> ⊢ (t ^ Module.finrank ℝ Space)⁻¹ • ∫ (x : Space), f x = (t ^ 3)⁻¹ * ∫ (x : Space), f x -/ simp
  obtain ⟨a,ha⟩ : ∃ a : ℝ, a^2=n*t^3/∫ x, g x^2 := ⟨_,sq_sqrt (by positivity)⟩
  refine ⟨fun x => a*g (t•x),⟨contDiff_const.mul s',(k.comp_smul tp.ne').mul_left⟩,?_,lt_of_eq_of_lt ?_ l⟩
  --> ⊢ ∫ (x : Space), (fun x => a * g (t • x)) x ^ 2 = n
  · simp only [mul_pow,integral_const_mul,S fun x => g x^2,ha]; /-> ⊢ (n * t ^ 3 / ∫ (x : Space), g x ^ 2) * ((t ^ 3)⁻¹ * ∫ (x : Space), g x ^ 2) = n -/ field_simp
  --> ⊢ ∫ (x : Space), gr (fun x => a * g (t • x)) x = t ^ 2 * ((n / ∫ (x : Space), g x ^ 2) * ∫ (x : Space), gr g x)
  · simp only [gr,ddc a s',e,mul_pow,←Finset.mul_sum,integral_const_mul,S fun x => ∑ k, dd g (ee k) x^2,ha]; /-> ⊢ (n * t ^ 3 / ∫ (x : Space), g x ^ 2) * (t ^ 2 * ((t ^ 3)⁻¹ * ∫ (x : Space), ∑ k, dd g (ee k) x ^ 2)) = t ^ 2 * ((n / ∫ (x : Space), g x ^ 2) * ∫ (x : Space), ∑ k, dd g (ee k) x ^ 2) -/ field_simp
lemma fin {l m : ℝ} (L : ∀ u, Cc u → 0 ≤ QQ l u) {u} (h : Cc u) (sy : ∀ x, u (fx x)=u x) (U : QQ m u<0) : Claim (1000*l) ∧ ¬Claim (1000*m) := by
  obtain ⟨c,p,T⟩ := ene
  --> c : ℝ;  p : c > 0
  --> T : ∀ (F : Space × X → ℝ), Cc F → ∫ (x : Lab), F (lE x) ^ 2 = c * ∫ (p : Space × X), F p ^ 2 ∧ ∀ (l : ℝ), (particles.energy fun x => F (lE x)) = c * ((8968.282 * ∫ (p : Space × X), dR F p) + 1000 * ∫ (r : Space), QQ l fun y => F (r, y)) + 1000 * l * ∫ (x : Lab), F (lE x) ^ 2
  have lo : ∀ e ∈ particles.energy '' {ψ | particles.IsState ψ}, 1000*l ≤ e := by
    rintro _ ⟨ψ,⟨s,k,-,n⟩,rfl⟩
    --> ψ : (Fin 4 → Space) → ℝ;  s : ContDiff ℝ ∞ ψ;  k : HasCompactSupport ψ
    --> n : ∫ (x : Fin 4 → Space), ψ x ^ 2 = 1  ⊢ 1000 * l ≤ particles.energy ψ
    have h : Cc fun p => ψ (lE.symm p) := ⟨s.comp lE.symm.contDiff,k.comp_homeomorph lE.symm.toHomeomorph⟩
    have := (T _ h).2 l
    --> this : (particles.energy fun x => ψ (lE.symm (lE x))) = c * ((8968.282 * ∫ (p : Space × X), dR (fun p => ψ (lE.symm p)) p) + 1000 * ∫ (r : Space), QQ l fun y => ψ (lE.symm (r, y))) + 1000 * l * ∫ (x : Lab), ψ (lE.symm (lE x)) ^ 2
    simp only [lE.symm_apply_apply,n,mul_one] at this
    --> this : (particles.energy fun x => ψ x) = … + 1000 * l
    refine le_of_le_of_eq (le_add_of_nonneg_left (mul_nonneg p.le (add_nonneg (mul_nonneg (by norm_num) (integral_nonneg fun _ => ?_)) (mul_nonneg (by norm_num) (integral_nonneg fun r => L _ ?_))))) this.symm
    --> x✝ : Space × X  ⊢ 0 x✝ ≤ dR (fun p => ψ (lE.symm p)) x✝
    · unfold dR; /-> ⊢ 0 x✝ ≤ ∑ k, dd (fun p => ψ (lE.symm p)) (ee k, 0) x✝ ^ 2 -/ positivity
    --> r : Space  ⊢ Cc fun y => ψ (lE.symm (r, y))
    exact ⟨h.s.comp (by fun_prop),h.k.comp_isClosedEmbedding (Function.LeftInverse.isClosedEmbedding (f:=Prod.snd) (g:=fun y : X => (r,y)) (fun _ => rfl) (by fun_prop) (by fun_prop))⟩
  have N : 0<NN u := (NNp u).lt_of_ne' fun z => by have := L u h; simp only [QQ,z] at this U; /-> z : NN u = 0;  this : 0 ≤ TT u + VV u - l * 0;  U : TT u + VV u - m * 0 < 0  ⊢ False -/ linarith
  have U' := neg_pos.2 U
  --> U' : 0 < -QQ m u
  obtain ⟨g,k,n,w⟩ := wide (n:=(c*NN u)⁻¹) (ε:=(c*NN u)⁻¹*(-QQ m u)/NN u/9) (by positivity) (by positivity)
  --> g : Space → ℝ;  k : Cc g;  n : ∫ (x : Space), g x ^ 2 = (c * NN u)⁻¹
  --> w : ∫ (x : Space), gr g x < (c * NN u)⁻¹ * -QQ m u / NN u / 9
  have F : Cc fun p : Space×X => g p.1*u p.2 := ⟨(k.s.comp contDiff_fst).mul (h.s.comp contDiff_snd),.intro (IsCompact.prod k.k h.k) fun x z => by
    --> x : Space × X;  z : x ∉ tsupport g ×ˢ tsupport u  ⊢ g x.1 * u x.2 = 0
    rcases not_and_or.1 z with z|z <;> simp [image_eq_zero_of_notMem_tsupport z]⟩
  obtain ⟨a,b⟩ := T _ F
  --> a : ∫ (x : Lab), (g (lE x).1 * u (lE x).2) ^ 2 = c * ∫ (p : Space × X), (g p.1 * u p.2) ^ 2
  --> b : ∀ (l : ℝ), (particles.energy fun x => g (lE x).1 * u (lE x).2) = c * ((8968.282 * ∫ (p : Space × X), dR (fun p => g p.1 * u p.2) p) + 1000 * ∫ (r : Space), QQ l fun y => g (r, y).1 * u (r, y).2) + 1000 * l * ∫ (x : Lab), (g (lE x).1 * u (lE x).2) ^ 2
  have a := a.trans (c:=1) (by simp only [mul_pow]; rw [Measure.volume_eq_prod,integral_prod_mul (fun x => g x^2) (fun x => u x^2),n,←NN]; /-> ⊢ c * ((c * NN u)⁻¹ * NN u) = 1 -/ field_simp)
  --> a : ∫ (x : Lab), (g (lE x).1 * u (lE x).2) ^ 2 = 1
  have St : particles.IsState fun x => g (lE x).1*u (lE x).2 := ⟨F.s.comp lE.contDiff,F.k.comp_homeomorph lE.toHomeomorph,fun i j n e x => by
    --> i j : Fin 4;  n : i ≠ j;  e : ![0, 0, 1, 2] i = ![0, 0, 1, 2] j;  x : Fin 4 → Space
    --> ⊢ (fun x => g (lE x).1 * u (lE x).2) (x ∘ ⇑(Equiv.swap i j)) = if ![0, 0, 1, 2] i ∈ [0] then (fun x => g (lE x).1 * u (lE x).2) x else -(fun x => g (lE x).1 * u (lE x).2) x
    obtain ⟨s,t⟩ : Equiv.swap i j = Equiv.swap 0 1 ∧ ![0,0,1,2] i ∈ [0] := by revert i j; /-> n : ∫ (x : Space), g x ^ 2 = (c * NN u)⁻¹  ⊢ ∀ (i j : Fin 4), i ≠ j → ![0, 0, 1, 2] i = ![0, 0, 1, 2] j → … -/ decide
    have r : ra (x ∘ Equiv.swap 0 1) = ra x := by simp [ra,Equiv.swap_apply_def]; /-> ⊢ 273.132 • x 1 + 273.132 • x 0 = 273.132 • x 0 + 273.132 • x 1 -/ abel
    have y : ya (x ∘ Equiv.swap 0 1) = fx (ya x) := by ext ⟨i,k⟩; /-> n : i✝ ≠ j;  e : ![0, 0, 1, 2] i✝ = ![0, 0, 1, 2] j;  s : Equiv.swap i✝ j = Equiv.swap 0 1;  t : ![0, 0, 1, 2] i✝ ∈ [0];  i k : Fin 3  ⊢ (ya (x ∘ ⇑(Equiv.swap 0 1))).ofLp (i, k) = (fx (ya x)).ofLp (i, k) -/ fin_cases i <;> simp [ya,fx,Equiv.swap_apply_def,j0,j1,j2] <;> ring
    rw [if_pos t]; simp only [s,lEa,r,y,sy],a⟩
  refine ⟨le_csInf ⟨_,_,St,rfl⟩ lo,not_le.2 ((csInf_le ⟨_,lo⟩ ⟨_,St,rfl⟩).trans_lt ?_)⟩
  --> ⊢ (particles.energy fun x => g (lE x).1 * u (lE x).2) < 1000 * m
  have d (v p) : dd (fun p : Space×X => g p.1*u p.2) (v,0) p = dd g v p.1*u p.2 := (dline F.s _ _).unique (by simpa using (dline k.s v p.1).mul_const (u p.2))
  rw [b m,a]
  --> ⊢ c * ((8968.282 * ∫ (p : Space × X), dR (fun p => g p.1 * u p.2) p) + 1000 * ∫ (r : Space), QQ m fun y => g (r, y).1 * u (r, y).2) + 1000 * m * 1 < 1000 * m
  simp only [dR,d,mul_pow,←Finset.sum_mul,QQm _ _ h.s,integral_mul_const,n,←gr.eq_1]
  --> ⊢ c * ((8968.282 * ∫ (p : Space × X), gr g p.1 * u p.2 ^ 2) + 1000 * ((c * NN u)⁻¹ * QQ m u)) + 1000 * m * 1 < 1000 * m
  rw [Measure.volume_eq_prod,integral_prod_mul (gr g) (fun x => u x^2),←NN,mul_one,add_lt_iff_neg_right]
  --> ⊢ c * (8968.282 * ((∫ (x : Space), gr g x ∂volume) * NN u) + 1000 * ((c * NN u)⁻¹ * QQ m u)) < 0
  rw [div_right_comm,lt_div_iff₀ N] at w
  --> w : (∫ (x : Space), gr g x) * NN u < (c * NN u)⁻¹ * -QQ m u / 9
  exact mul_neg_of_pos_of_neg p (by linarith [mul_pos (inv_pos.2 (mul_pos p N)) U'])
open scoped SchwartzMap
abbrev SS := 𝓢(X,ℝ)
lemma Sq (u : SS) : Integrable fun x => u x^2 := (u.memLp 2).integrable_sq
def sd (u : SS) (v : X) : SS := LineDeriv.lineDerivOp v u
lemma sde (u v) : ⇑(sd u v) = dd u v := rfl
def cu (x : X) := smoothTransition (2-‖x‖^2)
lemma cuc : Cc cu := ⟨smoothTransition.contDiff.comp (contDiff_const.sub (contDiff_norm_sq ℝ)),.intro (isCompact_closedBall 0 2) fun x h => smoothTransition.zero_of_nonpos (by simp at h; /-> h : 2 < ‖x‖  ⊢ 2 - ‖x‖ ^ 2 ≤ 0 -/ nlinarith)⟩
def ep (n : ℕ) : ℝ := 1/(n+1)
lemma ept : Tendsto ep atTop (𝓝 0) := tendsto_one_div_add_atTop_nhds_zero_nat
def cut (u : SS) (n : ℕ) (x : X) := cu (ep n•x)*u x
lemma cus (n) : ContDiff ℝ ∞ fun x : X => cu (ep n•x) := cuc.s.comp (by fun_prop)
lemma cutc (u n) : Cc (cut u n) := ⟨(cus n).mul (u.smooth ⊤),(cuc.k.comp_smul (c:=ep n) (by unfold ep; positivity)).mul_right⟩
lemma cut0 : cu 0=1 := smoothTransition.one_of_one_le (by simp)
lemma ctp {k : X → ℝ} (c : Continuous k) (x : X) : Tendsto (fun n => k (ep n•x)) atTop (𝓝 (k 0)) := (c.tendsto 0).comp (by simpa using ept.smul_const x)
lemma ctl {k f : X → ℝ} (h : Cc k) (I : Integrable f) : ∃ a : ℕ → ℝ, (∀ n, HI volume (fun x => k (ep n•x)*f x) (a n)) ∧ Tendsto a atTop (𝓝 (k 0*∫ x, f x)) := by
  have c := h.c
  --> c : Continuous k
  obtain ⟨C,b⟩ := c.bounded_above_of_compact_support h.k
  --> C : ℝ;  b : ∀ (x : X), ‖k x‖ ≤ C
  have J (n) : Integrable fun x => k (ep n•x)*f x := I.bdd_mul (Continuous.aestronglyMeasurable (by fun_prop)) (.of_forall fun x => b _)
  refine ⟨_,fun n => hi (J n),?_⟩
  --> ⊢ Tendsto (fun n => ∫ (x : X), k (ep n • x) * f x) atTop (𝓝 (k 0 * ∫ (x : X), f x))
  rw [←integral_const_mul]
  --> ⊢ Tendsto (fun n => ∫ (x : X), k (ep n • x) * f x) atTop (𝓝 (∫ (a : X), k 0 * f a))
  exact tendsto_integral_of_dominated_convergence (fun x => C*‖f x‖) (fun n => (J n).1) (I.norm.const_mul C) (fun n => .of_forall fun x => by rw [norm_mul]; gcongr; exact b _) (.of_forall fun x => (ctp c x).mul_const _)
lemma Cc.mul {a b : X → ℝ} (h : Cc a) (k : Cc b) : Cc fun x => a x*b x := ⟨h.s.mul k.s,h.k.mul_right⟩
lemma tW (u : SS) {f : X → ℝ} (I : Integrable fun x => f x*u x^2) : Tendsto (fun n => ∫ x, f x*cut u n x^2) atTop (𝓝 (∫ x, f x*u x^2)) := by
  obtain ⟨a,h,t⟩ := ctl (cuc.mul cuc) I
  --> a : ℕ → ℝ;  h : ∀ (n : ℕ), HI volume (fun x => cu (ep n • x) * cu (ep n • x) * (f x * u x ^ 2)) (a n)
  --> t : Tendsto a atTop (𝓝 (cu 0 * cu 0 * ∫ (x : X), f x * u x ^ 2))
  simp only [cut0,one_mul] at t
  --> t : Tendsto a atTop (𝓝 (∫ (x : X), f x * u x ^ 2))
  exact t.congr fun n => ((h n).to fun x => by unfold cut; ring).e.symm
lemma tL (u : SS) {f : X → ℝ} (I : Integrable fun x => f x*u x) : Tendsto (fun n => ∫ x, f x*cut u n x) atTop (𝓝 (∫ x, f x*u x)) := by
  obtain ⟨a,h,t⟩ := ctl cuc I
  --> a : ℕ → ℝ;  h : ∀ (n : ℕ), HI volume (fun x => cu (ep n • x) * (f x * u x)) (a n)
  --> t : Tendsto a atTop (𝓝 (cu 0 * ∫ (x : X), f x * u x))
  simp only [cut0,one_mul] at t
  --> t : Tendsto a atTop (𝓝 (∫ (x : X), f x * u x))
  exact t.congr fun n => ((h n).to fun x => by unfold cut; ring).e.symm
lemma tN (u : SS) : Tendsto (fun n => NN (cut u n)) atTop (𝓝 (NN u)) := by simpa [NN] using tW u (f:=fun _ => 1) (by simpa using Sq u)
lemma tD (u : SS) (v) : Tendsto (fun n => ∫ x, dd (cut u n) v x^2) atTop (𝓝 (∫ x, dd u v x^2)) := by
  obtain ⟨a,ha,A⟩ := ctl (cuc.mul cuc) (Sq (sd u v))
  --> a : ℕ → ℝ;  ha : ∀ (n : ℕ), HI volume (fun x => cu (ep n • x) * cu (ep n • x) * (sd u v) x ^ 2) (a n)
  --> A : Tendsto a atTop (𝓝 (cu 0 * cu 0 * ∫ (x : X), (sd u v) x ^ 2))
  obtain ⟨b,hb,B⟩ := ctl (cuc.mul (cuc.d v)) (imul (Sq u) (Sq (sd u v)) (by fun_prop))
  --> b : ℕ → ℝ
  --> hb : ∀ (n : ℕ), HI volume (fun x => cu (ep n • x) * dd cu v (ep n • x) * (u x * (sd u v) x)) (b n)
  --> B : Tendsto b atTop (𝓝 (cu 0 * dd cu v 0 * ∫ (x : X), u x * (sd u v) x))
  obtain ⟨c,hc,C⟩ := ctl ((cuc.d v).mul (cuc.d v)) (Sq u)
  --> c : ℕ → ℝ
  --> hc : ∀ (n : ℕ), HI volume (fun x => dd cu v (ep n • x) * dd cu v (ep n • x) * u x ^ 2) (c n)
  --> C : Tendsto c atTop (𝓝 (dd cu v 0 * dd cu v 0 * ∫ (x : X), u x ^ 2))
  have t := A.add (ept.mul ((B.const_mul 2).add (ept.mul C)))
  --> t : Tendsto (fun x => a x + ep x * (2 * b x + ep x * c x)) atTop (𝓝 ((cu 0 * cu 0 * ∫ (x : X), (sd u v) x ^ 2) + 0 * (2 * (cu 0 * dd cu v 0 * ∫ (x : X), u x * (sd u v) x) + 0 * (dd cu v 0 * dd cu v 0 * ∫ (x : X), u x ^ 2))))
  simp only [cut0,one_mul,zero_mul,add_zero,sde] at t
  --> t : Tendsto (fun x => a x + ep x * (2 * b x + ep x * c x)) atTop (𝓝 (∫ (x : X), dd (⇑u) v x ^ 2))
  refine t.congr fun n => (((ha n).add ((((hb n).mul _).add ((hc n).mul _)).mul _)).to fun x => ?_).e.symm
  --> n : ℕ;  x : X
  --> ⊢ dd (cut u n) v x ^ 2 = cu (ep n • x) * cu (ep n • x) * (sd u v) x ^ 2 + ep n * (2 * (cu (ep n • x) * dd cu v (ep n • x) * (u x * (sd u v) x)) + ep n * (dd cu v (ep n • x) * dd cu v (ep n • x) * u x ^ 2))
  unfold cut
  --> ⊢ dd (fun x => cu (ep n • x) * u x) v x ^ 2 = …
  rw [ddmul (cus n) (u.smooth ⊤),ddeq (cus n) cuc.s (v':=ep n•v) (x':=ep n•x) fun t => by congr 1; /-> t : ℝ  ⊢ ep n • (x + t • v) = ep n • x + t • ep n • v -/ module]
  --> ⊢ (dd cu (ep n • v) (ep n • x) * u x + cu (ep n • x) * dd (⇑u) v x) ^ 2 = …
  simp [sde,dd]; /-> ⊢ (ep n * (fderiv ℝ cu (ep n • x)) v * u x + cu (ep n • x) * (fderiv ℝ (⇑u) x) v) ^ 2 = cu (ep n • x) * cu (ep n • x) * (fderiv ℝ (⇑u) x) v ^ 2 + ep n * (2 * (cu (ep n • x) * (fderiv ℝ cu (ep n • x)) v * (u x * (fderiv ℝ (⇑u) x) v)) + ep n * ((fderiv ℝ cu (ep n • x)) v * (fderiv ℝ cu (ep n • x)) v * u x ^ 2)) -/ ring
lemma tT (u : SS) : Tendsto (fun n => TT (cut u n)) atTop (𝓝 (TT u)) := tendsto_finset_sum _ fun _ _ => tD u _
lemma SV2 (u : SS) (c : ℝ) : Integrable fun x => ((Vp x+c)*u x)^2 := by
  have := u.continuous
  --> this : Continuous ⇑u
  have I (p) : MemLp (fun x => ir (ww p) x*u x) 2 := by
    obtain ⟨j,e⟩ := wd p
    --> j : Fin 3 → ℝ;  e : ww p ⬝ᵥ j = 1
    have H (n) := hardy (Bw (ww p)) (fun k => Jw j (ee k)) (by simp [BJ,e]) (cutc u n)
    --> H : ∀ (n : ℕ), Integrable (fun x => (‖(Bw (ww p)) x‖⁻¹ * cut u n x) ^ 2) volume ∧ ∫ (x : X), (‖(Bw (ww p)) x‖⁻¹ * cut u n x) ^ 2 ≤ 4 * ∑ k, ∫ (x : X), dd (cut u n) ((Jw j) (ee k)) x ^ 2
    exact (memLp_two_iff_integrable_sq (Measurable.aestronglyMeasurable (by fun_prop))).2 (fatou (fun n => (H n).1) (fun _ _ => sq_nonneg _) (fun n => (H n).2) ((tendsto_finset_sum _ fun _ _ => tD u _).const_mul 4) (.of_forall fun x => by
      --> x : X
      --> ⊢ Tendsto (fun x_1 => (‖(Bw (ww p)) x‖⁻¹ * cut u x_1 x) ^ 2) atTop (𝓝 ((ir (ww p) x * u x) ^ 2))
      simpa [cut0,cut,ir] using (((ctp cuc.c x).mul_const (u x)).const_mul (ir (ww p) x)).pow 2)).1
  simpa [Vp,add_mul,Finset.sum_mul,mul_assoc] using ((memLp_finset_sum (.range 6) fun p _ => (I p).const_mul (qq p)).add ((u.memLp 2).const_mul c)).integrable_sq
lemma SVb (u v : SS) : Integrable fun x => Vp x*u x*v x := imul (by simpa using SV2 u 0) (Sq v) (Measurable.aestronglyMeasurable (by fun_prop))
lemma SV (u : SS) : HI volume (fun x => Vp x*u x^2) (VV u) := hi (by simpa [sq,mul_assoc] using SVb u u)
lemma SW (u : SS) (c) : HI volume (fun x => (Vp x+c)^2*u x^2) (WW c u) := hi (by simpa [mul_pow] using SV2 u c)
lemma SN (u : SS) : HI volume (fun x => u x^2) (NN u) := hi (Sq u)
lemma tQ (u : SS) (l) : Tendsto (fun n => QQ l (cut u n)) atTop (𝓝 (QQ l u)) := ((tT u).add (tW u (SV u).i)).sub ((tN u).const_mul l)
lemma Sweak (u : SS) : 0 ≤ 0.05*TT u+VV u+243*NN u := ge_of_tendsto' ((((tT u).const_mul _).add (tW u (SV u).i)).add ((tN u).const_mul _)) fun n => (cutc u n).weak
lemma fin2 {l m : ℝ} (L : ∀ u : SS, 0 ≤ QQ l u) (u : SS) (sy : ∀ x, u (fx x)=u x) (U : QQ m u<0) : Claim (1000*l) ∧ ¬Claim (1000*m) := by
  obtain ⟨n,h⟩ := ((tQ u m).eventually_lt_const U).exists
  --> n : ℕ;  h : QQ m (cut u n) < 0
  exact fin (fun u h => L (h.k.toSchwartzMap h.s)) (cutc u n) (by simp [cut,cu,norm_smul,fxn,sy]) h
def Crude (l κ g η c : ℝ) := ∃ Φ : X → ℝ, Continuous Φ ∧ Integrable (fun x => Φ x^2) ∧ ∃ C : ℝ, ∀ u, Cc u → κ*TT u+g*NN u+η*WW c u ≤ QQ l u+C*(∫ x, Φ x*u x)^2
end
noncomputable section
open MeasureTheory Real Set Filter Topology
open scoped ContDiff RealInnerProductSpace
set_option maxHeartbeats 1000000
open scoped FourierTransform SchwartzMap Matrix
@[ext] structure S6 where
  (a b c d e f : ℝ)
def ad (A B : S6) : S6 := ⟨A.a+B.a,A.b+B.b,A.c+B.c,A.d+B.d,A.e+B.e,A.f+B.f⟩
def sc (t : ℝ) : S6 := ⟨t,t,t,0,0,0⟩
def up (A : S6) (v : V3) (t : ℝ) : S6 := ⟨A.a-t*v 0^2,A.b-t*v 1^2,A.c-t*v 2^2,A.d-t*v 0*v 1,A.e-t*v 0*v 2,A.f-t*v 1*v 2⟩
def mv (A : S6) (v : V3) : V3 := ![A.a*v 0+A.d*v 1+A.e*v 2,A.d*v 0+A.b*v 1+A.f*v 2,A.e*v 0+A.f*v 1+A.c*v 2]
def dt (v w : V3) := v 0*w 0+v 1*w 1+v 2*w 2
def bf (A : S6) (v w : V3) := dt (mv A v) w
def de (A : S6) := A.a*(A.b*A.c-A.f*A.f)+A.d*(A.e*A.f-A.d*A.c)+A.e*(A.d*A.f-A.e*A.b)
def iv (A : S6) : S6 := ⟨(A.b*A.c-A.f*A.f)/de A,(A.a*A.c-A.e*A.e)/de A,(A.a*A.b-A.d*A.d)/de A,(A.e*A.f-A.d*A.c)/de A,(A.d*A.f-A.e*A.b)/de A,(A.d*A.e-A.a*A.f)/de A⟩
def tra (A : S6) := A.a+A.b+A.c
def tr2 (A : S6) := A.a*A.a+A.b*A.b+A.c*A.c+2*(A.d*A.d+A.e*A.e+A.f*A.f)
def PD (A : S6) := ∀ v ≠ 0, 0<bf A v v
def PS (A : S6) := ∀ v, 0 ≤ bf A v v
macro "un" : tactic => `(tactic| simp only [bf,dt,mv,iv,tra,tr2,Matrix.cons_val])
macro "ur" : tactic => `(tactic| (simp only [bf,dt,mv,de,ad,up,sc,tra,Matrix.cons_val]; try ring))
lemma bfad (A B v w) : bf (ad A B) v w = bf A v w+bf B v w := by ur
lemma bfup (A v t x) : bf (up A v t) x x = bf A x x-t*dt v x^2 := by ur
lemma bfc (A v w) : bf A v w = bf A w v := by ur
lemma adc (A B) : ad A B = ad B A := by simp only [ad,add_comm]
lemma adup (A B v t) : ad (up A v t) B = up (ad A B) v t := by ext <;> ur
lemma PD.s {A} (h : PD A) : PS A := fun v => by
  --> ⊢ 0 ≤ bf A v v
  by_cases k : v=0
  --> k : v = 0
  · simp [k,bf,dt]
  --> k : ¬v = 0
  · exact (h v k).le
lemma PD.ad {A B} (h : PD A) (k : PS B) : PD (ad A B) := fun v n => by rw [bfad]; /-> ⊢ 0 < bf A v v + bf B v v -/ linarith [h v n,k v]
lemma PSc {t} (h : 0 ≤ t) : PS (sc t) := fun v => by simp [bf,dt,mv,sc,mul_assoc,←sq]; /-> ⊢ 0 ≤ t * v 0 ^ 2 + t * v 1 ^ 2 + t * v 2 ^ 2 -/ positivity
def gram (L : Matrix (Fin 3) (Fin 3) ℝ) : S6 := ⟨dt (L 0) (L 0),dt (L 1) (L 1),dt (L 2) (L 2),dt (L 0) (L 1),dt (L 0) (L 2),dt (L 1) (L 2)⟩
lemma degram (L) : de (gram L) = L.det^2 := by simp only [gram,Matrix.det_fin_three]; /-> ⊢ de { a := dt (L 0) (L 0), b := dt (L 1) (L 1), c := dt (L 2) (L 2), d := dt (L 0) (L 1), e := dt (L 0) (L 2), f := dt (L 1) (L 2) } = (L 0 0 * L 1 1 * L 2 2 - L 0 0 * L 1 2 * L 2 1 - L 0 1 * L 1 0 * L 2 2 + L 0 1 * L 1 2 * L 2 0 + L 0 2 * L 1 0 * L 2 1 - L 0 2 * L 1 1 * L 2 0) ^ 2 -/ ur
lemma PDgram {L} (h : L.det ≠ 0) : PD (gram L) := fun v n => by
  --> ⊢ 0 < bf (gram L) v v
  have : bf (gram L) v v = (v ᵥ* L) ⬝ᵥ star (v ᵥ* L) := by simp [gram,Matrix.vecMul,dotProduct,Fin.sum_univ_three]; /-> ⊢ bf { a := dt (L 0) (L 0), b := dt (L 1) (L 1), c := dt (L 2) (L 2), d := dt (L 0) (L 1), e := dt (L 0) (L 2), f := dt (L 1) (L 2) } v v = (v 0 * L 0 0 + v 1 * L 1 0 + v 2 * L 2 0) * (v 0 * L 0 0 + v 1 * L 1 0 + v 2 * L 2 0) + (v 0 * L 0 1 + v 1 * L 1 1 + v 2 * L 2 1) * (v 0 * L 0 1 + v 1 * L 1 1 + v 2 * L 2 1) + (v 0 * L 0 2 + v 1 * L 1 2 + v 2 * L 2 2) * (v 0 * L 0 2 + v 1 * L 1 2 + v 2 * L 2 2) -/ ur
  rw [this,Matrix.dotProduct_self_star_pos_iff]; /-> ⊢ v ᵥ* L ≠ 0 -/ exact fun k => n (Matrix.eq_zero_of_vecMul_eq_zero h k)
open scoped MatrixOrder in
lemma PD.ch {A} (h : PD A) : ∃ L, L.det ≠ 0 ∧ A=gram L := by
  have p : (!![A.a,A.d,A.e;A.d,A.b,A.f;A.e,A.f,A.c]).PosDef := .of_dotProduct_mulVec_pos (by ext i j; fin_cases i <;> fin_cases j <;> rfl) fun v n => (h v n).trans_eq (by simp [Matrix.mulVec,dotProduct,Fin.sum_univ_three]; /-> v : Fin 3 → ℝ;  n : v ≠ 0  ⊢ bf A v v = v 0 * (A.a * v 0 + A.d * v 1 + A.e * v 2) + v 1 * (A.d * v 0 + A.b * v 1 + A.f * v 2) + v 2 * (A.e * v 0 + A.f * v 1 + A.c * v 2) -/ ur)
  obtain ⟨L,e⟩ := CStarAlgebra.nonneg_iff_eq_mul_star_self.1 p.posSemidef.nonneg
  --> L : Matrix (Fin 3) (Fin 3) ℝ;  e : !![A.a, A.d, A.e; A.d, A.b, A.f; A.e, A.f, A.c] = L * star L
  refine ⟨L,fun k => by simpa [e,k] using p.det_pos,?_⟩
  --> ⊢ A = gram L
  have this (i j : Fin 3) : dt (L i) (L j) = (L*star L) i j := by simp [dt,Matrix.mul_apply,Fin.sum_univ_three]
  simp [gram,this,←e]
lemma PD.d {A} (h : PD A) : 0<de A := by obtain ⟨L,a,rfl⟩ := h.ch; rw [degram]; /-> L : Matrix (Fin 3) (Fin 3) ℝ;  a : L.det ≠ 0;  h : PD (gram L)  ⊢ 0 < L.det ^ 2 -/ positivity
lemma PD.mi {A} (h : PD A) (v) : mv A (mv (iv A) v) = v := by have := h.d; ext i; /-> this : 0 < de A;  i : Fin 3  ⊢ mv A (mv (iv A) v) i = v i -/ fin_cases i <;> un <;> simp <;> field_simp <;> ur
lemma PD.im {A} (h : PD A) (v) : mv (iv A) (mv A v) = v := by have := h.d; ext i; /-> this : 0 < de A;  i : Fin 3  ⊢ mv (iv A) (mv A v) i = v i -/ fin_cases i <;> un <;> simp <;> field_simp <;> ur
lemma dtc (v w) : dt v w = dt w v := by ur
lemma PD.i {A} (h : PD A) : PD (iv A) := fun v n => by
  --> ⊢ 0 < bf (iv A) v v
  have := h (mv (iv A) v) fun k => n (by rw [←h.mi v,k]; /-> k : mv (iv A) v = 0  ⊢ mv A 0 = 0 -/ simp [mv])
  --> this : 0 < bf A (mv (iv A) v) (mv (iv A) v)
  rwa [bf,h.mi,dtc] at this
lemma PD.di {A} (h : PD A) : de (iv A) = (de A)⁻¹ := by have := h.d; rw [de]; un; field_simp; /-> this : 0 < de A  ⊢ (A.b * A.c - A.f ^ 2) * ((A.c * A.a - A.e ^ 2) * (A.b * A.a - A.d ^ 2) - (A.e * A.d - A.f * A.a) ^ 2) + (A.f * A.e - A.c * A.d) * ((A.e * A.d - A.f * A.a) * (A.f * A.d - A.b * A.e) - (A.b * A.a - A.d ^ 2) * (A.f * A.e - A.c * A.d)) + (A.f * A.d - A.b * A.e) * ((A.e * A.d - A.f * A.a) * (A.f * A.e - A.c * A.d) - (A.c * A.a - A.e ^ 2) * (A.f * A.d - A.b * A.e)) = de A ^ 2 -/ ur
lemma PD.ii {A} (h : PD A) : iv (iv A) = A := by have := h.d; rw [iv,h.di]; /-> this : 0 < de A  ⊢ { a := ((iv A).b * (iv A).c - (iv A).f * (iv A).f) / (de A)⁻¹, b := ((iv A).a * (iv A).c - (iv A).e * (iv A).e) / (de A)⁻¹, c := ((iv A).a * (iv A).b - (iv A).d * (iv A).d) / (de A)⁻¹, d := ((iv A).e * (iv A).f - (iv A).d * (iv A).c) / (de A)⁻¹, e := ((iv A).d * (iv A).f - (iv A).e * (iv A).b) / (de A)⁻¹, f := ((iv A).d * (iv A).e - (iv A).a * (iv A).f) / (de A)⁻¹ } = A -/ ext <;> un <;> field_simp <;> ur
lemma PD.du {A} (h : PD A) (v t) : de (up A v t) = de A*(1-t*bf (iv A) v v) := by have := h.d; un; field_simp; /-> this : 0 < de A  ⊢ de (up A v t) = de A - t * (v 0 * ((A.b * A.c - A.f ^ 2) * v 0 + (A.f * A.e - A.c * A.d) * v 1 + (A.f * A.d - A.b * A.e) * v 2) + v 1 * (v 0 * (A.f * A.e - A.c * A.d) + v 1 * (A.c * A.a - A.e ^ 2) + v 2 * (A.e * A.d - A.f * A.a)) + v 2 * (v 0 * (A.f * A.d - A.b * A.e) + v 1 * (A.e * A.d - A.f * A.a) + v 2 * (A.b * A.a - A.d ^ 2))) -/ ur
lemma PD.pu {A v t} (h : PD A) (k : PD (up A v t)) : 0<1-t*bf (iv A) v v := pos_of_mul_pos_right (h.du v t ▸ k.d) h.d.le
lemma PD.bu {A v t} (h : PD A) (k : PD (up A v t)) (x) : bf (iv (up A v t)) x x = bf (iv A) x x+t*bf (iv A) v x^2/(1-t*bf (iv A) v v) := by
  have := h.d; have := k.d
  --> this✝ : 0 < de A;  this : 0 < de (up A v t)
  rw [show 1-t*bf (iv A) v v = de (up A v t)/de A by rw [h.du]; /-> ⊢ 1 - t * bf (iv A) v v = de A * (1 - t * bf (iv A) v v) / de A -/ field_simp]
  --> ⊢ bf (iv (up A v t)) x x = bf (iv A) x x + t * bf (iv A) v x ^ 2 / (de (up A v t) / de A)
  un; field_simp; ur
def Qf (A : S6) (x : X) := ∑ k, bf A (fun i => x (i,k)) (fun i => x (i,k))
def Ga (A : S6) (x : X) := exp (-π*Qf A x)
def dq (d : ℝ) := (d*√d)⁻¹
lemma dqp {d} (h : 0<d) : 0<dq d := by unfold dq; positivity
lemma dqm {d} (h : 0<d) (e) : dq (d*e) = dq d*dq e := by simp only [dq,sqrt_mul h.le]; /-> ⊢ (d * e * (√d * √e))⁻¹ = (d * √d)⁻¹ * (e * √e)⁻¹ -/ ring
lemma Gap (A x) : 0 ≤ Ga A x := (exp_pos _).le
lemma Gad (A B x) : Ga (ad A B) x = Ga A x*Ga B x := by simp only [Ga,←exp_add,Qf,bfad,Finset.sum_add_distrib,mul_add]
@[fun_prop] lemma Gac (A) : Continuous (Ga A) := by unfold Ga Qf; un; /-> ⊢ Continuous fun x => rexp (-π * ∑ k, ((A.a * x.ofLp (0, k) + A.d * x.ofLp (1, k) + A.e * x.ofLp (2, k)) * x.ofLp (0, k) + (A.d * x.ofLp (0, k) + A.b * x.ofLp (1, k) + A.f * x.ofLp (2, k)) * x.ofLp (1, k) + (A.e * x.ofLp (0, k) + A.f * x.ofLp (1, k) + A.c * x.ofLp (2, k)) * x.ofLp (2, k))) -/ fun_prop
lemma nX (x : X) : ‖x‖^2 = ∑ p, x p^2 := EuclideanSpace.real_norm_sq_eq x
lemma Gsc (t x) : Ga (sc t) x = exp (-π*(t*‖x‖^2)) := by unfold Ga; congr 2; simp only [nX,Qf,Fintype.sum_prod_type,Fin.sum_univ_three]; /-> ⊢ (((bf (sc t) (fun i => x.ofLp (i, 0)) fun i => x.ofLp (i, 0)) + bf (sc t) (fun i => x.ofLp (i, 1)) fun i => x.ofLp (i, 1)) + bf (sc t) (fun i => x.ofLp (i, 2)) fun i => x.ofLp (i, 2)) = t * (x.ofLp (0, 0) ^ 2 + x.ofLp (0, 1) ^ 2 + x.ofLp (0, 2) ^ 2 + (x.ofLp (1, 0) ^ 2 + x.ofLp (1, 1) ^ 2 + x.ofLp (1, 2) ^ 2) + (x.ofLp (2, 0) ^ 2 + x.ofLp (2, 1) ^ 2 + x.ofLp (2, 2) ^ 2)) -/ ur
def FT (f : X → ℝ) : X → ℂ := 𝓕 fun x => (f x:ℂ)
lemma FTe (f ξ) : FT f ξ = ∫ x, Complex.exp (↑(-2*π*⟪x,ξ⟫)*Complex.I)*f x := Real.fourier_eq' _ _
lemma PD.ft {A} (h : PD A) (ξ) : FT (Ga A) ξ = (dq (de A)*Ga (iv A) ξ : ℝ) := by
  have dd := h.d
  --> dd : 0 < de A
  obtain ⟨L,n,e⟩ := h.ch
  --> L : Matrix (Fin 3) (Fin 3) ℝ;  n : L.det ≠ 0;  e : A = gram L
  let l : X →ₗ[ℝ] X := Matrix.toLpLin 2 2 (Matrix.kroneckerMap (·*·) Lᵀ (1 : Matrix (Fin 3) (Fin 3) ℝ))
  have dl : l.det = L.det^3 := by simp [l,Matrix.det_kronecker]
  have la (x : X) (i k) : l x (i,k) = ∑ j, L j i*x (j,k) := by simp [l,Matrix.mulVec,dotProduct,Fintype.sum_prod_type,Matrix.one_apply]
  have ll (x y : X) : ⟪l x,l y⟫ = ∑ k, bf A (fun i => x (i,k)) (fun i => y (i,k)) := by
    simp only [PiLp.inner_apply,Fintype.sum_prod_type,la,e,gram,Fin.sum_univ_three,RCLike.inner_apply,conj_trivial]; ur
  let y : X := .toLp 2 fun p => mv (iv A) (fun i => ξ (i,p.2)) p.1
  have ly (x) : ⟪l y,l x⟫ = ∑ k, dt (fun i => x (i,k)) (fun i => ξ (i,k)) := by simp only [ll,bf,y,h.mi,dtc]
  have ly' (x) : ⟪l y,l x⟫ = ⟪x,ξ⟫ := by rw [ly]; simp only [PiLp.inner_apply,Fintype.sum_prod_type,Fin.sum_univ_three,RCLike.inner_apply,conj_trivial]; ur
  have g := GaussianFourier.integral_cexp_neg_mul_sq_norm_add (b:=π) (by simp [pi_pos]) (-2*π*Complex.I) (l y)
  --> g : ∫ (v : X), Complex.exp (-↑π * ↑‖v‖ ^ 2 + -2 * ↑π * Complex.I * ↑⟪l y, v⟫) = (↑π / ↑π) ^ (↑(Module.finrank ℝ X) / 2) * Complex.exp ((-2 * ↑π * Complex.I) ^ 2 * ↑‖l y‖ ^ 2 / (4 * ↑π))
  have m := integral_map (μ:=volume) l.continuous_of_finiteDimensional.aemeasurable (f:=fun v => Complex.exp (-π*‖v‖^2+(-2*π*Complex.I)*⟪l y,v⟫)) (Continuous.aestronglyMeasurable (by fun_prop))
  --> m : ∫ (y_1 : X), Complex.exp (-↑π * ↑‖y_1‖ ^ 2 + -2 * ↑π * Complex.I * ↑⟪l y, y_1⟫) ∂Measure.map (⇑l) volume = ∫ (x : X), Complex.exp (-↑π * ↑‖l x‖ ^ 2 + -2 * ↑π * Complex.I * ↑⟪l y, l x⟫)
  rw [Measure.map_linearMap_addHaar_eq_smul_addHaar _ (by simp [dl,n]),integral_smul_measure,g] at m
  --> m : (ENNReal.ofReal |(LinearMap.det l)⁻¹|).toReal • ((↑π / ↑π) ^ (↑(Module.finrank ℝ X) / 2) * Complex.exp ((-2 * ↑π * Complex.I) ^ 2 * ↑‖l y‖ ^ 2 / (4 * ↑π))) = …
  have n1 (x) : ‖l x‖^2=Qf A x := by rw [←real_inner_self_eq_norm_sq,ll]; /-> ⊢ (∑ k, bf A (fun i => x.ofLp (i, k)) fun i => x.ofLp (i, k)) = Qf A x -/ rfl
  have n2 : ‖l y‖^2=Qf (iv A) ξ := by rw [←real_inner_self_eq_norm_sq,ly]; /-> ⊢ (∑ k, dt (fun i => y.ofLp (i, k)) fun i => ξ.ofLp (i, k)) = Qf (iv A) ξ -/ rfl
  have : (π:ℂ) ≠ 0 := by simp
  rw [FTe]; refine Eq.trans ?_ (m.symm.trans ?_)
  --> ⊢ ∫ (x : X), Complex.exp (↑(-2 * π * ⟪x, ξ⟫) * Complex.I) * ↑(Ga A x) = ∫ (x : X), Complex.exp (-↑π * ↑‖l x‖ ^ 2 + -2 * ↑π * Complex.I * ↑⟪l y, l x⟫)
  · congr 1; ext x; rw [ly',Ga,←n1]; push_cast; rw [←Complex.exp_add]; congr 1; /-> x : X  ⊢ -2 * ↑π * ↑⟪x, ξ⟫ * Complex.I + -↑π * ↑‖l x‖ ^ 2 = -↑π * ↑‖l x‖ ^ 2 + -2 * ↑π * Complex.I * ↑⟪x, ξ⟫ -/ ring
  --> ⊢ (ENNReal.ofReal |(LinearMap.det l)⁻¹|).toReal • ((↑π / ↑π) ^ (↑(Module.finrank ℝ X) / 2) * Complex.exp ((-2 * ↑π * Complex.I) ^ 2 * ↑‖l y‖ ^ 2 / (4 * ↑π))) = ↑(dq (de A) * Ga (iv A) ξ)
  · rw [ENNReal.toReal_ofReal (abs_nonneg _),dl,Ga,←n2,div_self this,Complex.one_cpow,one_mul,Complex.real_smul,Complex.ofReal_mul,Complex.ofReal_exp]
    --> ⊢ ↑|(L.det ^ 3)⁻¹| * … = ↑(dq (de A)) * Complex.exp ↑(-π * ‖l y‖ ^ 2)
    congr 2
    --> ⊢ |(L.det ^ 3)⁻¹| = dq (de A)
    · rw [dq,e,degram,sqrt_sq_eq_abs,abs_inv,abs_pow,pow_succ,sq_abs]
    --> ⊢ (-2 * ↑π * Complex.I) ^ 2 * ↑‖l y‖ ^ 2 / (4 * ↑π) = ↑(-π * ‖l y‖ ^ 2)
    · push_cast; field_simp; simp; /-> ⊢ 2 ^ 2 * ↑‖l y‖ ^ 2 = ↑‖l y‖ ^ 2 * 4 -/ ring
lemma PD.m0 {A} (h : PD A) : HI volume (Ga A) (dq (de A)) := .of (by
  --> ⊢ ∫ (x : X), Ga A x = dq (de A)
  have := h.ft 0
  --> this : FT (Ga A) 0 = ↑(dq (de A) * Ga (iv A) 0)
  simp [FTe,show Ga (iv A) 0=1 by simp [Ga,Qf,bf,dt],integral_complex_ofReal] at this; exact this) (dqp h.d).ne'
lemma PD.co {A} (h : PD A) : ∃ c>0, ∀ v, c*dt v v ≤ bf A v v := by
  have hh : Continuous fun v : Space => bf A v v := by un; /-> ⊢ Continuous fun v => (A.a * v.ofLp 0 + A.d * v.ofLp 1 + A.e * v.ofLp 2) * v.ofLp 0 + (A.d * v.ofLp 0 + A.b * v.ofLp 1 + A.f * v.ofLp 2) * v.ofLp 1 + (A.e * v.ofLp 0 + A.f * v.ofLp 1 + A.c * v.ofLp 2) * v.ofLp 2 -/ fun_prop
  obtain ⟨c,p,l⟩ := (isCompact_sphere (0:Space) 1).exists_forall_le' hh.continuousOn (a:=0) fun v k => h _ fun z => by simp at z; /-> v : Space;  k : v ∈ Metric.sphere 0 1;  z : v = 0  ⊢ False -/ simp [z] at k
  --> c : ℝ;  p : 0 < c;  l : ∀ b ∈ Metric.sphere 0 1, c ≤ bf A b.ofLp b.ofLp
  refine ⟨c,p,fun v => ?_⟩
  --> v : V3
  by_cases z : v=0
  --> z : v = 0
  · simp [z,bf,dt]
  --> z : ¬v = 0
  let x : Space := .toLp 2 v
  have n : ‖x‖ ≠ 0 := by simpa [x]
  rw [show dt v v = ‖x‖^2 by simp [nsq,x,dt,Fin.sum_univ_three]; /-> ⊢ v 0 * v 0 + v 1 * v 1 + v 2 * v 2 = v 0 ^ 2 + v 1 ^ 2 + v 2 ^ 2 -/ ring]
  --> ⊢ c * ‖x‖ ^ 2 ≤ bf A v v
  refine (mul_le_mul_of_nonneg_right (l (‖x‖⁻¹•x) (by simp only [mem_sphere_zero_iff_norm,norm_smul,norm_inv,norm_norm,inv_mul_cancel₀ n])) (sq_nonneg _)).trans_eq ?_
  --> ⊢ bf A (‖x‖⁻¹ • x).ofLp (‖x‖⁻¹ • x).ofLp * ‖x‖ ^ 2 = bf A v v
  generalize ‖x‖=r at n
  --> r : ℝ;  n : r ≠ 0  ⊢ bf A (r⁻¹ • x).ofLp (r⁻¹ • x).ofLp * r ^ 2 = bf A v v
  un; simp [x]; /-> ⊢ ((A.a * (r⁻¹ * v 0) + A.d * (r⁻¹ * v 1) + A.e * (r⁻¹ * v 2)) * (r⁻¹ * v 0) + (A.d * (r⁻¹ * v 0) + A.b * (r⁻¹ * v 1) + A.f * (r⁻¹ * v 2)) * (r⁻¹ * v 1) + (A.e * (r⁻¹ * v 0) + A.f * (r⁻¹ * v 1) + A.c * (r⁻¹ * v 2)) * (r⁻¹ * v 2)) * r ^ 2 = (A.a * v 0 + A.d * v 1 + A.e * v 2) * v 0 + (A.d * v 0 + A.b * v 1 + A.f * v 2) * v 1 + (A.e * v 0 + A.f * v 1 + A.c * v 2) * v 2 -/ field_simp
def ta (x : X) := 4*π^2*‖x‖^2
lemma tap (x) : 0 ≤ ta x := by unfold ta; /-> ⊢ 0 ≤ 4 * π ^ 2 * ‖x‖ ^ 2 -/ positivity
@[fun_prop] lemma tac : Continuous ta := by unfold ta; fun_prop
lemma PD.ev {A} (h : PD A) : ∀ᶠ t in 𝓝 0, PD (_root_.ad A (sc t)) := by
  obtain ⟨c,p,l⟩ := h.co
  --> c : ℝ;  p : c > 0;  l : ∀ (v : V3), c * dt v v ≤ bf A v v
  filter_upwards [lt_mem_nhds (neg_lt_zero.2 p)] with t k v n
  --> t : ℝ;  k : -c < t;  v : V3;  n : v ≠ 0  ⊢ 0 < bf (_root_.ad A (sc t)) v v
  have : 0<dt v v := by simpa [dotProduct,Fin.sum_univ_three,dt] using Matrix.dotProduct_self_star_pos_iff.2 n
  rw [bfad,show bf (sc t) v v = t*dt v v by ur]; /-> ⊢ 0 < bf A v v + t * dt v v -/ nlinarith [l v]
lemma dmom {A} (h : PD A) (n : ℕ) {F : ℝ → ℝ} {e} (d : HasDerivAt F e 0) (k : ∀ t, PD (ad A (sc t)) → HI volume (fun x => ta x^n*Ga (ad A (sc t)) x) (F t)) :
    HI volume (fun x => ta x^(n+1)*Ga A x) (-4*π*e) := by
  let μ := volume.withDensity fun x => .ofReal (ta x^n*Ga A x)
  have p (x) := mul_nonneg (pow_nonneg (tap x) n) (Gap A x)
  --> p : ∀ (x : X), 0 ≤ ta x ^ n * Ga A x
  have T (f a) : HI μ f a ↔ HI volume (fun x => ta x^n*Ga A x*f x) a := by
    have i := integrable_withDensity_iff_integrable_smul' (μ:=volume) (g:=f) (f:=fun x => .ofReal (ta x^n*Ga A x)) (by fun_prop) (by simp)
    --> i : Integrable f (volume.withDensity fun x => ENNReal.ofReal (ta x ^ n * Ga A x)) ↔ Integrable (fun x => (ENNReal.ofReal (ta x ^ n * Ga A x)).toReal • f x) volume
    have j := integral_withDensity_eq_integral_toReal_smul (μ:=volume) (f:=fun x => .ofReal (ta x^n*Ga A x)) (by fun_prop) (by simp) f
    --> j : (∫ (x : X), f x ∂volume.withDensity fun x => ENNReal.ofReal (ta x ^ n * Ga A x)) = ∫ (x : X), (ENNReal.ofReal (ta x ^ n * Ga A x)).toReal • f x
    simp only [ENNReal.toReal_ofReal (p _)] at i j
    --> i : … ↔ Integrable (fun x => (ta x ^ n * Ga A x) • f x) volume
    --> j : … = ∫ (x : X), (ta x ^ n * Ga A x) • f x
    exact ⟨fun h => ⟨i.1 h.i,j.symm.trans h.e⟩,fun h => ⟨i.2 h.i,j.trans h.e⟩⟩
  have E : ∀ᶠ t in 𝓝 0, HI μ (fun x => exp (t*(-π*‖x‖^2))) (F t) := h.ev.mono fun t q => (T _ _).2 ((k t q).to fun x => by rw [Gad,Gsc]; /-> t : ℝ;  q : PD (ad A (sc t));  x : X  ⊢ ta x ^ n * Ga A x * rexp (t * (-π * ‖x‖ ^ 2)) = ta x ^ n * (Ga A x * rexp (-π * (t * ‖x‖ ^ 2))) -/ ring_nf)
  have m : 0 ∈ interior (ProbabilityTheory.integrableExpSet (fun x => -π*‖x‖^2) μ) := mem_interior_iff_mem_nhds.2 (E.mono fun _ h => h.i)
  have := (ProbabilityTheory.hasDerivAt_mgf m).unique (d.congr_of_eventuallyEq (E.mono fun _ h => h.e))
  --> this : ∫ (x : X), (fun «ω» => -π * ‖«ω»‖ ^ 2 * rexp (0 * (-π * ‖«ω»‖ ^ 2))) x ∂μ = e
  exact (((T _ e).1 ⟨ProbabilityTheory.integrable_of_mem_interior_integrableExpSet m,by simpa using this⟩).mul _).to fun x => by rw [pow_succ]; unfold ta; /-> x : X  ⊢ (4 * π ^ 2 * ‖x‖ ^ 2) ^ n * (4 * π ^ 2 * ‖x‖ ^ 2) * Ga A x = -4 * π * ((4 * π ^ 2 * ‖x‖ ^ 2) ^ n * Ga A x * (-π * ‖x‖ ^ 2)) -/ ring
lemma ddq {f : ℝ → ℝ} {e x} (d : HasDerivAt f e x) (p : 0<f x) : HasDerivAt (fun x => dq (f x)) (-3/2*e/f x*dq (f x)) x :=
  dto ((d.fun_mul (d.sqrt p.ne')).fun_inv (by positivity)) (by
    --> ⊢ -(e * √(f x) + f x * (e / (2 * √(f x)))) / (f x * √(f x)) ^ 2 = -3 / 2 * e / f x * dq (f x)
    unfold dq; have q := sqrt_pos.2 p; have s := sq_sqrt p.le
    --> q : 0 < √(f x);  s : √(f x) ^ 2 = f x
    --> ⊢ -(e * √(f x) + f x * (e / (2 * √(f x)))) / (f x * √(f x)) ^ 2 = -3 / 2 * e / f x * (f x * √(f x))⁻¹
    generalize √(f x)=r at *; rw [←s]; field_simp; /-> r : ℝ;  q : 0 < r;  s : r ^ 2 = f x  ⊢ -(e * (2 + 1)) = -(e * 3) -/ ring)
@[simp] lemma ad0 (A) : ad A (sc 0)=A := by simp [ad,sc]
lemma cub {f : ℝ → ℝ} (a b c d : ℝ) (h : ∀ t, f t=a+t*(b+t*(c+t*d))) : HasDerivAt f b 0 := by
  rw [funext h]; exact dto (((hasDerivAt_id' 0).fun_mul (((hasDerivAt_id' 0).fun_mul (lin0 c d)).const_add b)).const_add a) (by simp)
def e2 (A : S6) := A.b*A.c-A.f*A.f+A.a*A.c-A.e*A.e+A.a*A.b-A.d*A.d
lemma e2e (A) : tra (iv A) = e2 A/de A := by un; unfold e2; /-> ⊢ (A.b * A.c - A.f * A.f) / de A + (A.a * A.c - A.e * A.e) / de A + (A.a * A.b - A.d * A.d) / de A = (A.b * A.c - A.f * A.f + A.a * A.c - A.e * A.e + A.a * A.b - A.d * A.d) / de A -/ ring
lemma dde (A) : HasDerivAt (fun t => de (ad A (sc t))) (e2 A) 0 := cub (de A) _ (tra A) 1 fun t => by unfold e2; /-> ⊢ de (ad A (sc t)) = de A + t * (A.b * A.c - A.f * A.f + A.a * A.c - A.e * A.e + A.a * A.b - A.d * A.d + t * (tra A + t * 1)) -/ ur
lemma PD.m1 {A} (h : PD A) : HI volume (fun x => ta x*Ga A x) (6*π*tra (iv A)*dq (de A)) :=
  ((dmom h 0 (ddq (dde A) (by simpa using h.d)) fun t k => by simpa using k.m0).to (by simp)).val (by rw [ad0,e2e]; /-> ⊢ -4 * π * (-3 / 2 * e2 A / de A * dq (de A)) = 6 * π * (e2 A / de A) * dq (de A) -/ ring)
lemma PD.m2 {A} (h : PD A) : HI volume (fun x => ta x^2*Ga A x) (((6*π*tra (iv A))^2+24*π^2*tr2 (iv A))*dq (de A)) := by
  have p := h.d
  --> p : 0 < de A
  have d : HasDerivAt (fun t => e2 (_root_.ad A (sc t))) (2*tra A) 0 := cub (e2 A) _ 3 0 fun t => by unfold e2; /-> t : ℝ  ⊢ (_root_.ad A (sc t)).b * (_root_.ad A (sc t)).c - (_root_.ad A (sc t)).f * (_root_.ad A (sc t)).f + (_root_.ad A (sc t)).a * (_root_.ad A (sc t)).c - (_root_.ad A (sc t)).e * (_root_.ad A (sc t)).e + (_root_.ad A (sc t)).a * (_root_.ad A (sc t)).b - (_root_.ad A (sc t)).d * (_root_.ad A (sc t)).d = A.b * A.c - A.f * A.f + A.a * A.c - A.e * A.e + A.a * A.b - A.d * A.d + t * (2 * tra A + t * (3 + t * 0)) -/ ur
  refine (dmom h 1 (((d.fun_div (dde A) (by simpa using p.ne')).const_mul (6*π)).fun_mul (ddq (dde A) (by simpa))) fun t k => by simpa [e2e] using k.m1).val ?_
  --> ⊢ -4 * π * (6 * π * ((2 * tra A * de (_root_.ad A (sc 0)) - e2 (_root_.ad A (sc 0)) * e2 A) / de (_root_.ad A (sc 0)) ^ 2) * dq (de (_root_.ad A (sc 0))) + 6 * π * (e2 (_root_.ad A (sc 0)) / de (_root_.ad A (sc 0))) * (-3 / 2 * e2 A / de (_root_.ad A (sc 0)) * dq (de (_root_.ad A (sc 0))))) = … * dq (de A)
  simp only [ad0,e2]; un; field_simp; ur
lemma fub {g : ℝ → X → ℝ} {l : ℝ} (hl : 0<l) (m : Measurable fun p : ℝ×X => g p.1 p.2) (p : ∀ t x, 0 ≤ g t x) (F : ℝ → ℝ) (c : ContinuousOn F (Icc 0 l))
    (d : ∀ t ∈ Ioo 0 l, ∃ e, HI volume (g t) e ∧ HasDerivAt F e t) :
    Integrable (Function.uncurry g) ((volume.restrict (Ioo 0 l)).prod volume) ∧ HI volume (fun x => ∫ t in Ioo 0 l, g t x) (F l-F 0) := by
  have D (t) (h : t ∈ Ioo 0 l) : HasDerivAt F (∫ x, g t x) t := by obtain ⟨e,a,b⟩ := d t h; /-> e : ℝ;  a : HI volume (g t) e;  b : HasDerivAt F e t -/ rwa [a.e]
  have i := intervalIntegral.integrableOn_deriv_of_nonneg c D fun t _ => integral_nonneg (p t)
  --> i : IntegrableOn (fun x => ∫ (x_1 : X), g x x_1) (Ioc 0 l) volume
  have I : Integrable (Function.uncurry g) ((volume.restrict (Ioo 0 l)).prod volume) := (integrable_prod_iff m.aestronglyMeasurable).2 ⟨(ae_restrict_mem measurableSet_Ioo).mono fun t h => (d t h).choose_spec.1.i,by simp only [norm_of_nonneg (p _ _)]; /-> ⊢ Integrable (fun x => ∫ (y : X), g x y ∂volume) (volume.restrict (Ioo 0 l)) -/ exact i.mono_set Ioo_subset_Ioc_self⟩
  refine ⟨I,I.integral_prod_right,?_⟩
  --> ⊢ ∫ (x : X), ∫ (t : ℝ) in Ioo 0 l, g t x = F l - F 0
  rw [←integral_integral_swap I,←integral_Ioc_eq_integral_Ioo,←intervalIntegral.integral_of_le hl.le]
  --> ⊢ ∫ (x : ℝ) in 0..l, ∫ (y : X), g x y = F l - F 0
  exact intervalIntegral.integral_eq_sub_of_hasDerivAt_of_le hl.le c D ((intervalIntegrable_iff_integrableOn_Ioc_of_le hl.le).2 i)
def ss (P t : ℝ) := t/√(1-t^2*P)
@[simp] lemma ss0 (P) : ss P 0=0 := by simp [ss]
lemma ssq {P t} (h : 0<1-t^2*P) : ss P t^2=t^2/(1-t^2*P) := by rw [ss,div_pow,sq_sqrt h.le]
lemma dss {P t} (h : 0<1-t^2*P) : HasDerivAt (ss P) (dq (1-t^2*P)) t :=
  dto ((hasDerivAt_id' t).fun_div ((((hasDerivAt_pow 2 t).mul_const P).const_sub 1).sqrt h.ne') (by positivity)) (by
    --> ⊢ (1 * √(1 - t ^ 2 * P) - t * (-(↑2 * t ^ (2 - 1) * P) / (2 * √(1 - t ^ 2 * P)))) / √(1 - t ^ 2 * P) ^ 2 = dq (1 - t ^ 2 * P)
    have q := sqrt_pos.2 h; have s := sq_sqrt h.le
    --> q : 0 < √(1 - t ^ 2 * P);  s : √(1 - t ^ 2 * P) ^ 2 = 1 - t ^ 2 * P
    unfold dq; generalize √(1-t^2*P)=r at *; rw [←s]; field_simp; norm_num; /-> r : ℝ;  q : 0 < r;  s : r ^ 2 = 1 - t ^ 2 * P  ⊢ r ^ 2 * 2 + t * 2 * t * P = 2 -/ linarith)
def el (A : S6) (w : V3) := (√(bf A w w))⁻¹
def Co (A : S6) (w : V3) (x : X) := ∫ t in Ioo 0 (el A w), Ga (up A (mv A w) (t^2)) x
@[fun_prop] lemma Gum (A v) : Measurable fun p : ℝ×X => Ga (up A v (p.1^2)) p.2 := by simp only [Ga,Qf,bfup]; un; /-> ⊢ Measurable fun p => rexp (-π * ∑ x, ((A.a * p.2.ofLp (0, x) + A.d * p.2.ofLp (1, x) + A.e * p.2.ofLp (2, x)) * p.2.ofLp (0, x) + (A.d * p.2.ofLp (0, x) + A.b * p.2.ofLp (1, x) + A.f * p.2.ofLp (2, x)) * p.2.ofLp (1, x) + (A.e * p.2.ofLp (0, x) + A.f * p.2.ofLp (1, x) + A.c * p.2.ofLp (2, x)) * p.2.ofLp (2, x) - p.1 ^ 2 * (v 0 * p.2.ofLp (0, x) + v 1 * p.2.ofLp (1, x) + v 2 * p.2.ofLp (2, x)) ^ 2)) -/ fun_prop
@[fun_prop] lemma Com (A w) : Measurable (Co A w) := (Gum A _).stronglyMeasurable.integral_prod_left'.measurable
lemma Cop (A w x) : 0 ≤ Co A w x := integral_nonneg fun _ => Gap _ _
def al (D A : S6) (w : V3) := bf A w w-bf D (mv A w) (mv A w)
def ph (A : S6) (x : X) := dq (de A)*Ga (iv A) x
lemma PD.dq {A} (h : PD A) : dq (de A)*dq (de (iv A))=1 := by rw [←dqm h.d,h.di,mul_inv_cancel₀ h.d.ne']; /-> ⊢ _root_.dq 1 = 1 -/ simp [_root_.dq]
structure FP (f R : X → ℝ) : Prop where
  i : Integrable f
  e : ∀ ξ, FT f ξ = R ξ
lemma FTm (c f ξ) : FT (fun x => c*f x) ξ = c*FT f ξ := by simp only [FTe,←integral_const_mul]; congr 1; ext; push_cast; /-> ⊢ Complex.exp (-2 * ↑π * ↑⟪x✝, ξ⟫ * Complex.I) * (↑c * ↑(f x✝)) = ↑c * (Complex.exp (-2 * ↑π * ↑⟪x✝, ξ⟫ * Complex.I) * ↑(f x✝)) -/ ring
lemma PD.fp {A} (h : PD A) : FP (ph A) (Ga A) := ⟨(h.i.m0.mul _).i,fun ξ => by unfold ph; /-> ⊢ FT (fun x => _root_.dq (de A) * Ga (iv A) x) ξ = ↑(Ga A ξ) -/ rw [FTm,h.i.ft,h.ii,←Complex.ofReal_mul,←mul_assoc,h.dq,one_mul]⟩
lemma ione {α} [MeasurableSpace α] {μ : Measure α} {f g : α → ℝ} (h : Integrable f μ) (m : Measurable g) : Integrable (fun x => Complex.exp (g x*Complex.I)*f x) μ :=
  h.ofReal.bdd_mul (c:=1) (Measurable.aestronglyMeasurable (by fun_prop)) (by simp)
lemma FP.mul {f R} (h : FP f R) (c) : FP (fun x => c*f x) (fun x => c*R x) := ⟨h.i.const_mul c,by simp [FTm,h.e]⟩
lemma FP.sum {ι} (s : Finset ι) {f R : ι → X → ℝ} (h : ∀ i ∈ s, FP (f i) (R i)) : FP (fun x => ∑ i ∈ s, f i x) (fun x => ∑ i ∈ s, R i x) :=
  ⟨integrable_finset_sum _ fun i k => (h i k).i,fun ξ => by
    --> ⊢ FT (fun x => ∑ i ∈ s, f i x) ξ = ↑(∑ i ∈ s, R i ξ)
    simp only [FTe,Complex.ofReal_sum,Finset.mul_sum]
    --> ⊢ ∫ (x : X), ∑ i ∈ s, Complex.exp (↑(-2 * π * ⟪x, ξ⟫) * Complex.I) * ↑(f i x) = ∑ i ∈ s, ↑(R i ξ)
    rw [integral_finset_sum _ fun i k => ione (h i k).i (by fun_prop)]
    --> ⊢ ∑ i ∈ s, ∫ (a : X), Complex.exp (↑(-2 * π * ⟪a, ξ⟫) * Complex.I) * ↑(f i a) = ∑ i ∈ s, ↑(R i ξ)
    exact Finset.sum_congr rfl fun i k => by rw [←(h i k).e,FTe]⟩
lemma dual {w : V3} (n : w ≠ 0) : ∃ j, w ⬝ᵥ j=1 := ⟨(w ⬝ᵥ w)⁻¹•w,by simp [n]⟩
def as3 (g x : ℝ) := if g=0 then x else arcsin (g*x)/g
section
variable {A : S6} {w : V3} (h : PD A) (n : w ≠ 0)
include h n
lemma elp : 0<el A w := by have := h w n; unfold el; /-> this : 0 < bf A w w  ⊢ 0 < (√(bf A w w))⁻¹ -/ positivity
lemma elq : el A w^2*bf A w w=1 := by rw [el,inv_pow,sq_sqrt (h w n).le,inv_mul_cancel₀ (h w n).ne']
lemma ell {t} (k : t ∈ Ioo 0 (el A w)) : 0<1-t^2*bf A w w := by
  have := h w n; have := k.1; have := k.2; rw [←elq h n,sub_pos]; /-> this✝¹ : 0 < bf A w w;  this✝ : 0 < t;  this : t < el A w  ⊢ t ^ 2 * bf A w w < el A w ^ 2 * bf A w w -/ gcongr
lemma upl (t x) : (1-t^2*bf A w w)*bf A x x ≤ bf (up A (mv A w) (t^2)) x x := by
  have : 0 ≤ bf A w w*bf A x x-bf A w x^2 := nonneg_of_mul_nonneg_right ((h.s fun i => bf A w w*x i-bf A w x*w i).trans_eq (by ur)) (h w n)
  rw [bfup,←bf]; /-> ⊢ (1 - t ^ 2 * bf A w w) * bf A x x ≤ bf A x x - t ^ 2 * bf A w x ^ 2 -/ linarith [mul_nonneg (sq_nonneg t) this]
lemma upd {t} (k : t ∈ Ioo 0 (el A w)) : PD (up A (mv A w) (t^2)) := fun x m => (mul_pos (ell h n k) (h x m)).trans_le (upl h n t x)
lemma ups {B} (b : PD B) {t} (k : t ∈ Icc 0 (el A w)) : PD (up (ad A B) (mv A w) (t^2)) := by
  rw [←adup,adc]; refine b.ad fun x => (mul_nonneg ?_ (h.s x)).trans (upl h n t x)
  --> x : V3  ⊢ 0 ≤ 1 - t ^ 2 * bf A w w
  have := h w n; have := k.1; have := k.2; rw [←elq h n,sub_nonneg]; /-> this✝¹ : 0 < bf A w w;  this✝ : 0 ≤ t;  this : t ≤ el A w  ⊢ t ^ 2 * bf A w w ≤ el A w ^ 2 * bf A w w -/ gcongr
lemma ssl (D) : ss (bf D (mv A w) (mv A w)) (el A w) = (√(al D A w))⁻¹ := by
  have p := elp h n
  --> p : 0 < el A w
  rw [ss,←elq h n,←mul_sub,sqrt_mul (sq_nonneg _),sqrt_sq p.le,al]; /-> ⊢ el A w / (el A w * √(bf A w w - bf D (mv A w) (mv A w))) = (√(bf A w w - bf D (mv A w) (mv A w)))⁻¹ -/ field_simp
lemma alp {B} (b : PD B) : 0<al (iv (ad A B)) A w := by
  have := (h.ad b.s).pu (ups h n b ⟨(elp h n).le,le_rfl⟩)
  --> this : 0 < 1 - el A w ^ 2 * bf (iv (ad A B)) (mv A w) (mv A w)
  rw [←elq h n,←mul_sub] at this; /-> this : 0 < el A w ^ 2 * (bf A w w - bf (iv (ad A B)) (mv A w) (mv A w)) -/ exact pos_of_mul_pos_right this (sq_nonneg _)
lemma cfp : FP (fun x => ir w x*ph A x) (fun x => 2*Co A w x) := by
  have p := h w n
  --> p : 0 < bf A w w
  have bb : bf (iv A) (mv A w) (mv A w) = bf A w w := by rw [bf,h.im,dtc,bf]
  have E (t) (k : t ∈ Ioo 0 (el A w)) (x) : ph (up A (mv A w) (t^2)) x = ph A x*(|dq (1-t^2*bf A w w)| * exp (-(π*‖Bw w x‖^2)*ss (bf A w w) t^2)) := by
    simp only [ph,h.du,dqm h.d,bb,Ga,Qf,h.bu (upd h n k),ssq (ell h n k),abs_of_pos (dqp (ell h n k))]
    --> ⊢ dq (de A) * dq (1 - t ^ 2 * bf A w w) * rexp (-π * ∑ x_1, ((bf (iv A) (fun i => x.ofLp (i, x_1)) fun i => x.ofLp (i, x_1)) + t ^ 2 * (bf (iv A) (mv A w) fun i => x.ofLp (i, x_1)) ^ 2 / (1 - t ^ 2 * bf A w w))) = dq (de A) * rexp (-π * ∑ x_1, bf (iv A) (fun i => x.ofLp (i, x_1)) fun i => x.ofLp (i, x_1)) * (dq (1 - t ^ 2 * bf A w w) * rexp (-(π * ‖(Bw w) x‖ ^ 2) * (t ^ 2 / (1 - t ^ 2 * bf A w w))))
    rw [mul_mul_mul_comm _ (exp _),←exp_add]; congr 2
    --> ⊢ -π * … = … + -(π * ‖(Bw w) x‖ ^ 2) * (t ^ 2 / (1 - t ^ 2 * bf A w w))
    simp only [show ∀ y, bf (iv A) (mv A w) y = dt w y by simp [bf,h.im],nsq,Bw_ap,Fin.sum_univ_three,dt]; ring
  have D (t) (k : t ∈ Ioo 0 (el A w)) := (dss (ell h n k))
  --> D : ∀ t ∈ Ioo 0 (el A w), HasDerivAt (ss (bf A w w)) (dq (1 - t ^ 2 * bf A w w)) t
  have im : ss (bf A w w) '' Ioo 0 (el A w) = Ioi 0 := by
    ext s; constructor
    --> s : ℝ  ⊢ s ∈ ss (bf A w w) '' Ioo 0 (el A w) → s ∈ Ioi 0
    · rintro ⟨t,k,rfl⟩; /-> t : ℝ;  k : t ∈ Ioo 0 (el A w)  ⊢ ss (bf A w w) t ∈ Ioi 0 -/ exact div_pos k.1 (sqrt_pos.2 (ell h n k))
    --> s : ℝ  ⊢ s ∈ Ioi 0 → s ∈ ss (bf A w w) '' Ioo 0 (el A w)
    · intro (k : 0<s)
      --> k : 0 < s
      have q : 0<1+s^2*bf A w w := by positivity
      have r : 1-(s/√(1+s^2*bf A w w))^2*bf A w w = (1+s^2*bf A w w)⁻¹ := by rw [div_pow,sq_sqrt q.le]; field_simp; /-> ⊢ 1 + s ^ 2 * bf A w w - s ^ 2 * bf A w w = 1 -/ ring
      refine ⟨s/√(1+s^2*bf A w w),⟨by positivity,lt_of_pow_lt_pow_left₀ 2 (elp h n).le (lt_of_mul_lt_mul_right ?_ p.le)⟩,by rw [ss,r,sqrt_inv]; /-> ⊢ s / √(1 + s ^ 2 * bf A w w) / (√(1 + s ^ 2 * bf A w w))⁻¹ = s -/ field_simp⟩
      --> ⊢ (s / √(1 + s ^ 2 * bf A w w)) ^ 2 * bf A w w < el A w ^ 2 * bf A w w
      linarith [elq h n,inv_pos.2 q]
  have inj := (strictMonoOn_of_deriv_pos (convex_Ioo 0 (el A w)) (fun t k => (D t k).continuousAt.continuousWithinAt) fun t k => by rw [interior_Ioo] at k; rw [(D t k).deriv]; exact dqp (ell h n k)).injOn
  --> inj : InjOn (ss (bf A w w)) (Ioo 0 (el A w))
  have R (x) : ir w x*ph A x = 2*∫ t in Ioo 0 (el A w), ph (up A (mv A w) (t^2)) x := by
    have := integral_image_eq_integral_abs_deriv_smul measurableSet_Ioo (fun t k => (D t k).hasDerivWithinAt) inj fun s => exp (-(π*‖Bw w x‖^2)*s^2)
    --> this : ∫ (x_1 : ℝ) in ss (bf A w w) '' Ioo 0 (el A w), rexp (-(π * ‖(Bw w) x‖ ^ 2) * x_1 ^ 2) = ∫ (x_1 : ℝ) in Ioo 0 (el A w), |dq (1 - x_1 ^ 2 * bf A w w)| • rexp (-(π * ‖(Bw w) x‖ ^ 2) * ss (bf A w w) x_1 ^ 2)
    simp only [smul_eq_mul] at this
    --> this : … = ∫ (x_1 : ℝ) in Ioo 0 (el A w), |dq (1 - x_1 ^ 2 * bf A w w)| * …
    rw [setIntegral_congr_fun measurableSet_Ioo (fun t k => E t k x),integral_const_mul,←this,im,integral_gaussian_Ioi,div_mul_cancel_left₀ pi_ne_zero,sqrt_inv,sqrt_sq (norm_nonneg _),ir]; /-> ⊢ ‖(Bw w) x‖⁻¹ * ph A x = 2 * (ph A x * (‖(Bw w) x‖⁻¹ / 2)) -/ ring
  obtain ⟨I,J⟩ := fub (g:=fun t x => |ph (up A (mv A w) (t^2)) x|) (elp h n) (by simp only [ph,dq,Ga,Qf,bf,dt,mv,iv,de,up,Matrix.cons_val]; fun_prop) (by simp) id continuousOn_id fun t k => ⟨1,(((upd h n k).i.m0.mul _).val (upd h n k).dq).to fun x => abs_of_nonneg (mul_nonneg (dqp (upd h n k).d).le (Gap _ _)),hasDerivAt_id t⟩
  --> I : Integrable (Function.uncurry fun t x => |ph (up A (mv A w) (t ^ 2)) x|) ((volume.restrict (Ioo 0 (el A w))).prod volume)
  --> J : HI volume (fun x => ∫ (t : ℝ) in Ioo 0 (el A w), |ph (up A (mv A w) (t ^ 2)) x|) (id (el A w) - id 0)
  have ab (B x) : |ph B x| = ph B x := abs_of_nonneg (mul_nonneg (by
    --> B : S6;  x : X  ⊢ 0 ≤ dq (de B)
    rcases le_or_gt (de B) 0 with k|k
    --> k : de B ≤ 0
    · simp [dq,sqrt_eq_zero_of_nonpos k]
    --> k : 0 < de B
    · exact (dqp k).le) (Gap _ _))
  simp only [ab] at I J
  --> I : Integrable (Function.uncurry fun t x => ph (up A (mv A w) (t ^ 2)) x) …
  --> J : HI volume (fun x => ∫ (t : ℝ) in Ioo 0 (el A w), ph (up A (mv A w) (t ^ 2)) x) (id (el A w) - id 0)
  simp only [R]
  --> ⊢ FP (fun x => 2 * ∫ (t : ℝ) in Ioo 0 (el A w), ph (up A (mv A w) (t ^ 2)) x) fun x => 2 * Co A w x
  refine FP.mul ⟨J.i,fun ξ => ?_⟩ 2
  --> ξ : X  ⊢ FT (fun x => ∫ (t : ℝ) in Ioo 0 (el A w), ph (up A (mv A w) (t ^ 2)) x) ξ = ↑(Co A w ξ)
  simp only [FTe,Co,←integral_complex_ofReal,←integral_const_mul]
  --> ⊢ ∫ (x : X), ∫ (a : ℝ) in Ioo 0 (el A w), Complex.exp (↑(-2 * π * ⟪x, ξ⟫) * Complex.I) * ↑(ph (up A (mv A w) (a ^ 2)) x) = ∫ (x : ℝ) in Ioo 0 (el A w), ↑(Ga (up A (mv A w) (x ^ 2)) ξ)
  rw [←integral_integral_swap (by rw [Function.uncurry_def] at I ⊢; /-> I : Integrable (fun p => ph (up A (mv A w) (p.1 ^ 2)) p.2) ((volume.restrict (Ioo 0 (el A w))).prod volume)  ⊢ Integrable (fun p => Complex.exp (↑(-2 * π * ⟪p.2, ξ⟫) * Complex.I) * ↑(ph (up A (mv A w) (p.1 ^ 2)) p.2)) ((volume.restrict (Ioo 0 (el A w))).prod volume) -/ exact ione I (g:=fun p : ℝ×X => -2*π*⟪p.2,ξ⟫) (by fun_prop))]
  --> ⊢ ∫ (x : ℝ) in Ioo 0 (el A w), ∫ (y : X), Complex.exp (↑(-2 * π * ⟪y, ξ⟫) * Complex.I) * ↑(ph (up A (mv A w) (x ^ 2)) y) = …
  exact setIntegral_congr_fun measurableSet_Ioo fun t k => by rw [←(upd h n k).fp.e,FTe]
lemma I01 {B C} (b : PD B) (e : ad A B=C) : HI volume (fun x => Co A w x*Ga B x) (dq (de C)*(√(al (iv C) A w))⁻¹) := by
  subst e; have c := h.ad b.s
  --> c : PD (ad A B)
  --> ⊢ HI volume (fun x => Co A w x * Ga B x) (dq (de (ad A B)) * (√(al (iv (ad A B)) A w))⁻¹)
  have d (t k) := (dss (c.pu (ups h n b (t:=t) k))).const_mul (dq (de (ad A B)))
  --> d : ∀ t ∈ Icc 0 (el A w), HasDerivAt (fun y => dq (de (ad A B)) * ss (bf (iv (ad A B)) (mv A w) (mv A w)) y) (dq (de (ad A B)) * dq (1 - t ^ 2 * bf (iv (ad A B)) (mv A w) (mv A w))) t
  have := (fub (elp h n) (g:=fun t x => Ga (up A (mv A w) (t^2)) x*Ga B x) (by simp only [Ga,Qf,bfup]; un; fun_prop) (fun _ _ => mul_nonneg (Gap _ _) (Gap _ _)) _ (fun t k => (d t k).continuousAt.continuousWithinAt) fun t k => ⟨_,by
    --> t : ℝ;  k : t ∈ Ioo 0 (el A w)
    --> ⊢ HI volume (fun x => Ga (up A (mv A w) (t ^ 2)) x * Ga B x) (dq (de (ad A B)) * dq (1 - t ^ 2 * bf (iv (ad A B)) (mv A w) (mv A w)))
    simpa only [←Gad,adup,c.du,dqm c.d] using (ups h n b (Ioo_subset_Icc_self k)).m0,d t (Ioo_subset_Icc_self k)⟩).2
  --> this : HI volume (fun x => ∫ (t : ℝ) in Ioo 0 (el A w), Ga (up A (mv A w) (t ^ 2)) x * Ga B x) (dq (de (ad A B)) * ss (bf (iv (ad A B)) (mv A w) (mv A w)) (el A w) - dq (de (ad A B)) * ss (bf (iv (ad A B)) (mv A w) (mv A w)) 0)
  simpa only [integral_mul_const,Co,ssl h n,ss0,mul_zero,sub_zero] using this
lemma I11 {B C} (b : PD B) (e : ad A B=C) : HI volume (fun x => ta x*(Co A w x*Ga B x)) (dq (de C)*(6*π*tra (iv C)*(√(al (iv C) A w))⁻¹+2*π*dt (mv (iv C) (mv A w)) (mv (iv C) (mv A w))*(√(al (iv C) A w))⁻¹^3)) := by
  have c := h.ad b.s
  --> c : PD (ad A B)
  have U := fun t => ups h n b (t:=t)
  --> U : ∀ t ∈ Icc 0 (el A w), PD (up (ad A B) (mv A w) (t ^ 2))
  rw [e] at c U
  --> c : PD C;  U : ∀ t ∈ Icc 0 (el A w), PD (up C (mv A w) (t ^ 2))
  have s (t k) := dss (c.pu (U t k))
  --> s : ∀ t ∈ Icc 0 (el A w), HasDerivAt (ss (bf (iv C) (mv A w) (mv A w))) (dq (1 - t ^ 2 * bf (iv C) (mv A w) (mv A w))) t
  have d (t k) := (((s t k).const_mul (6*π*tra (iv C))).fun_add (((s t k).fun_pow 3).const_mul (2*π*dt (mv (iv C) (mv A w)) (mv (iv C) (mv A w))))).const_mul (dq (de C))
  have := (fub (g:=fun t x => ta x*(Ga (up A (mv A w) (t^2)) x*Ga B x)) (elp h n) (by simp only [Ga,Qf,bfup]; un; fun_prop) (fun _ _ => mul_nonneg (tap _) (mul_nonneg (Gap _ _) (Gap _ _))) _ (fun t k => (d t k).continuousAt.continuousWithinAt) fun t k => ⟨_,by
    --> t : ℝ;  k : t ∈ Ioo 0 (el A w)
    --> ⊢ HI volume (fun x => ta x * (Ga (up A (mv A w) (t ^ 2)) x * Ga B x)) (dq (de C) * (6 * π * tra (iv C) * dq (1 - t ^ 2 * bf (iv C) (mv A w) (mv A w)) + … * (↑3 * ss (bf (iv C) (mv A w) (mv A w)) t ^ (3 - 1) * dq (1 - t ^ 2 * bf (iv C) (mv A w) (mv A w)))))
    have u := U t (Ioo_subset_Icc_self k)
    --> u : PD (up C (mv A w) (t ^ 2))
    simp only [←Gad,adup,e]; refine u.m1.val ?_
    --> ⊢ 6 * π * tra (iv (up C (mv A w) (t ^ 2))) * dq (de (up C (mv A w) (t ^ 2))) = dq (de C) * …
    have T (D) : tra D = bf D ![1,0,0] ![1,0,0]+bf D ![0,1,0] ![0,1,0]+bf D ![0,0,1] ![0,0,1] := by ur
    simp only [T,c.bu u,c.du,dqm c.d,Nat.add_one_sub_one,ssq (c.pu u)]
    generalize 1-t^2*bf (iv C) (mv A w) (mv A w) = r
    --> r : ℝ  ⊢ (long)
    simp only [bf,dt,Matrix.cons_val]; push_cast; ring,d t (Ioo_subset_Icc_self k)⟩).2
  simpa [integral_mul_const,integral_const_mul,Co,ssl h n] using this
lemma I22 {B K C y} (b : PD B) (m : y ≠ 0) (hk : PS K) (e : ad A (ad B K)=C) : HI volume (fun x => Co A w x*(Co B y x*Ga K x)) (dq (de C)*as3 (bf (iv C) (mv A w) (mv B y)) ((√(al (iv C) A w))⁻¹*(√(al (iv C) B y))⁻¹)) := by
  have c := h.ad (b.ad hk).s
  --> c : PD (ad A (ad B K))
  have U := fun t => ups h n (b.ad hk) (t:=t)
  --> U : ∀ t ∈ Icc 0 (el A w), PD (up (ad A (ad B K)) (mv A w) (t ^ 2))
  have be := alp b m (h.ad hk)
  --> be : 0 < al (iv (ad B (ad A K))) B y
  rw [show ad B (ad A K)=C by rw [←e]; ext <;> ur] at be
  --> be : 0 < al (iv C) B y
  rw [e] at c U
  --> c : PD C;  U : ∀ t ∈ Icc 0 (el A w), PD (up C (mv A w) (t ^ 2))
  have s (t k) := (dss (c.pu (U t k))).mul_const (√(al (iv C) B y))⁻¹
  --> s : ∀ t ∈ Icc 0 (el A w), HasDerivAt (fun y_1 => ss (bf (iv C) (mv A w) (mv A w)) y_1 * (√(al (iv C) B y))⁻¹) (dq (1 - t ^ 2 * bf (iv C) (mv A w) (mv A w)) * (√(al (iv C) B y))⁻¹) t
  have ca (g) : Continuous (as3 g) := by unfold as3; /-> ⊢ Continuous fun x => if g = 0 then x else arcsin (g * x) / g -/ split_ifs <;> fun_prop
  have da (g x) (l : 0<1-(g*x)^2) : HasDerivAt (as3 g) (√(1-(g*x)^2))⁻¹ x := by
    unfold as3; split_ifs with z
    --> z : g = 0  ⊢ HasDerivAt (fun x => x) (√(1 - (g * x) ^ 2))⁻¹ x
    · simpa [z] using hasDerivAt_id' x
    --> z : ¬g = 0  ⊢ HasDerivAt (fun x => arcsin (g * x) / g) (√(1 - (g * x) ^ 2))⁻¹ x
    · exact dto (((hasDerivAt_arcsin (x:=g*x) (fun k => by simp [k] at l) (fun k => by simp [k] at l)).comp x (hasDerivAt_const_mul g)).div_const g) (by field_simp)
  have := (fub (g:=fun t x => Ga (up A (mv A w) (t^2)) x*(Co B y x*Ga K x)) (elp h n) (by simp only [Ga,Qf,bfup]; un; fun_prop) (fun _ _ => mul_nonneg (Gap _ _) (mul_nonneg (Cop _ _ _) (Gap _ _))) _ (fun t k => ((((ca (bf (iv C) (mv A w) (mv B y))).continuousAt.comp (s t k).continuousAt)).const_mul (dq (de C))).continuousWithinAt) fun t k => by
    --> t : ℝ;  k : t ∈ Ioo 0 (el A w)
    --> ⊢ ∃ e, HI volume (fun x => Ga (up A (mv A w) (t ^ 2)) x * (Co B y x * Ga K x)) e ∧ HasDerivAt (fun x => dq (de C) * (as3 (bf (iv C) (mv A w) (mv B y)) ∘ fun y_1 => ss (bf (iv C) (mv A w) (mv A w)) y_1 * (√(al (iv C) B y))⁻¹) x) e t
    have u := U t (Ioo_subset_Icc_self k)
    --> u : PD (up C (mv A w) (t ^ 2))
    have q := (upd h n k).ad hk
    --> q : PD (ad (up A (mv A w) (t ^ 2)) K)
    have E : ad B (ad (up A (mv A w) (t^2)) K) = up C (mv A w) (t^2) := by rw [←e]; /-> ⊢ ad B (ad (up A (mv A w) (t ^ 2)) K) = up (ad A (ad B K)) (mv A w) (t ^ 2) -/ ext <;> ur
    have l := alp b m q
    --> l : 0 < al (iv (ad B (ad (up A (mv A w) (t ^ 2)) K))) B y
    have Z : al (iv (up C (mv A w) (t^2))) B y = al (iv C) B y*(1-(bf (iv C) (mv A w) (mv B y)*(ss (bf (iv C) (mv A w) (mv A w)) t*(√(al (iv C) B y))⁻¹))^2) := by
      rw [al,c.bu u,←sub_sub,←al,mul_pow,mul_pow,inv_pow,sq_sqrt be.le,ssq (c.pu u)]; /-> ⊢ al (iv C) B y - t ^ 2 * bf (iv C) (mv A w) (mv B y) ^ 2 / (1 - t ^ 2 * bf (iv C) (mv A w) (mv A w)) = al (iv C) B y * (1 - bf (iv C) (mv A w) (mv B y) ^ 2 * (t ^ 2 / (1 - t ^ 2 * bf (iv C) (mv A w) (mv A w)) * (al (iv C) B y)⁻¹)) -/ field_simp
    rw [E,Z] at l
    --> l : 0 < al (iv C) B y * (1 - (bf (iv C) (mv A w) (mv B y) * (ss (bf (iv C) (mv A w) (mv A w)) t * (√(al (iv C) B y))⁻¹)) ^ 2)
    refine ⟨_,(I01 b m q E).to fun x => by rw [Gad]; ring,dto (((da _ _ (pos_of_mul_pos_right l be.le)).comp t (s t (Ioo_subset_Icc_self k))).const_mul _) ?_⟩
    --> ⊢ dq (de C) * ((√(1 - (bf (iv C) (mv A w) (mv B y) * (ss (bf (iv C) (mv A w) (mv A w)) t * (√(al (iv C) B y))⁻¹)) ^ 2))⁻¹ * (dq (1 - t ^ 2 * bf (iv C) (mv A w) (mv A w)) * (√(al (iv C) B y))⁻¹)) = dq (de (up C (mv A w) (t ^ 2))) * (√(al (iv (up C (mv A w) (t ^ 2))) B y))⁻¹
    rw [Z,c.du,dqm c.d,sqrt_mul be.le,mul_inv]; ring).2
  --> this : HI volume (fun x => ∫ (t : ℝ) in Ioo 0 (el A w), Ga (up A (mv A w) (t ^ 2)) x * (Co B y x * Ga K x)) (dq (de C) * (as3 (bf (iv C) (mv A w) (mv B y)) ∘ fun y_1 => ss (bf (iv C) (mv A w) (mv A w)) y_1 * (√(al (iv C) B y))⁻¹) (el A w) - dq (de C) * (as3 (bf (iv C) (mv A w) (mv B y)) ∘ fun y_1 => ss (bf (iv C) (mv A w) (mv A w)) y_1 * (√(al (iv C) B y))⁻¹) 0)
  simpa [integral_mul_const,←Co.eq_1,ssl h n,show ∀ g, as3 g 0=0 by simp [as3]] using this
end
lemma PD.sw {A} (h : PD A) : ∃ u : 𝓢(X,ℝ), ⇑u=Ga A := by
  have co (p) : Function.HasTemperateGrowth fun x : X => x p := (EuclideanSpace.proj p : X →L[ℝ] ℝ).hasTemperateGrowth
  have T : Function.HasTemperateGrowth fun x => -π*Qf A x := by simp only [Qf,Fin.sum_univ_three]; un; repeat' first | exact co _ | exact .const _ | apply Function.HasTemperateGrowth.fun_add | apply Function.HasTemperateGrowth.fun_mul
  obtain ⟨c,p,l⟩ := h.co
  --> c : ℝ;  p : c > 0;  l : ∀ (v : V3), c * dt v v ≤ bf A v v
  have L (x : X) : c*‖x‖^2 ≤ Qf A x := le_trans (le_of_eq (by simp only [nX,Fintype.sum_prod_type,Fin.sum_univ_three]; ur)) (Finset.sum_le_sum fun k _ => l _)
  refine ⟨⟨Ga A,T.1.exp,fun k n => ?_⟩,rfl⟩
  --> k n : ℕ  ⊢ ∃ C, ∀ (x : X), ‖x‖ ^ k * ‖iteratedFDeriv ℝ n (Ga A) x‖ ≤ C
  obtain ⟨m,C,hC,b⟩ := T.norm_iteratedFDeriv_le_uniform n
  --> m : ℕ;  C : ℝ;  hC : 0 ≤ C
  --> b : ∀ N ≤ n, ∀ (x : X), ‖iteratedFDeriv ℝ N (fun x => -π * Qf A x) x‖ ≤ C * (1 + ‖x‖) ^ m
  refine ⟨n.factorial*(C+1)^n*exp ((k+n*m)^2/(4*π*c)),fun x => ?_⟩
  --> x : X
  --> ⊢ ‖x‖ ^ k * ‖iteratedFDeriv ℝ n (Ga A) x‖ ≤ ↑n.factorial * (C + 1) ^ n * rexp ((↑k + ↑n * ↑m) ^ 2 / (4 * π * c))
  have e : 1+‖x‖ ≤ exp ‖x‖ := by linarith [add_one_le_exp ‖x‖]
  have := norm_iteratedFDeriv_comp_le contDiff_exp T.1 (n:=n) (mod_cast le_top) x (C:=Ga A x) (D:=(C+1)*exp ‖x‖^m) (fun i _ => by simp [norm_iteratedFDeriv_eq_norm_iteratedDeriv,iteratedDeriv_eq_iterate,Ga]) fun i a z => (b i z x).trans (le_trans (by gcongr; linarith) (le_self_pow₀ (one_le_mul_of_one_le_of_one_le (by linarith) (one_le_pow₀ (by simp))) (by omega)))
  --> this : ‖iteratedFDeriv ℝ n (rexp ∘ fun x => -π * Qf A x) x‖ ≤ ↑n.factorial * Ga A x * ((C + 1) * rexp ‖x‖ ^ m) ^ n
  refine (mul_le_mul (pow_le_pow_left₀ (norm_nonneg _) (show ‖x‖ ≤ exp ‖x‖ by linarith) k) this (norm_nonneg _) (by positivity)).trans ?_
  --> ⊢ rexp ‖x‖ ^ k * (↑n.factorial * Ga A x * ((C + 1) * rexp ‖x‖ ^ m) ^ n) ≤ …
  calc _ = n.factorial*(C+1)^n*exp (k*‖x‖+n*(m*‖x‖)+ -π*Qf A x) := by simp only [exp_add,exp_nat_mul,Ga,mul_pow]; /-> ⊢ rexp ‖x‖ ^ k * (↑n.factorial * rexp (-π * Qf A x) * ((C + 1) ^ n * (rexp ‖x‖ ^ m) ^ n)) = ↑n.factorial * (C + 1) ^ n * (rexp ‖x‖ ^ k * (rexp ‖x‖ ^ m) ^ n * rexp (-π * Qf A x)) -/ ring
    _ ≤ _ := by
      gcongr; rw [le_div_iff₀ (by positivity)]
      --> ⊢ (↑k * ‖x‖ + ↑n * (↑m * ‖x‖) + -π * Qf A x) * (4 * π * c) ≤ (↑k + ↑n * ↑m) ^ 2
      linear_combination 4*π^2*c*L x+sq_nonneg (k+n*m-2*π*c*‖x‖)
end
noncomputable section
open MeasureTheory Real Set Filter Topology
open scoped ContDiff RealInnerProductSpace
set_option maxHeartbeats 1000000
open scoped FourierTransform SchwartzMap ComplexConjugate
def cx (u : SS) : 𝓢(X,ℂ) := u.postcompCLM Complex.ofRealCLM
lemma FTs (u : SS) : FT u = ⇑(𝓕 (cx u) : 𝓢(X,ℂ)) := rfl
lemma FTl (u v : SS) (s : ℝ) (ξ) : FT ⇑(u+s•v) ξ = FT u ξ+s*FT v ξ := by simp only [FTs]; /-> ⊢ (𝓕 (cx (u + s • v))) ξ = (𝓕 (cx u)) ξ + ↑s * (𝓕 (cx v)) ξ -/ simp [cx]
lemma pN (u : SS) : HI volume (fun ξ => ‖FT u ξ‖^2) (NN u) := ⟨by rw [FTs]; exact ((𝓕 (cx u) : 𝓢(X,ℂ)).memLp 2 volume).norm.integrable_sq,by rw [FTs,SchwartzMap.integral_norm_sq_fourier]; /-> ⊢ ∫ (x : X), ‖(cx u) x‖ ^ 2 = NN ⇑u -/ simp [cx,NN]⟩
lemma pT (u : SS) : HI volume (fun ξ => ta ξ*‖FT u ξ‖^2) (TT u) := (HI.su fun p => pN (sd u (eX p))).to fun ξ => by
  --> ⊢ ta ξ * ‖FT (⇑u) ξ‖ ^ 2 = ∑ i, ‖FT (⇑(sd u (eX i))) ξ‖ ^ 2
  have e (v) : cx (sd u v) = LineDeriv.lineDerivOp v (cx u) := by
    ext x; /-> x : X  ⊢ (cx (sd u v)) x = (LineDeriv.lineDerivOp v (cx u)) x -/ exact (congrArg (· v) (Complex.ofRealCLM.hasFDerivAt.comp x (u.hasFDerivAt x)).fderiv).symm
  have t (m : X) : (inner ℝ · m).HasTemperateGrowth := by fun_prop
  simp only [FTs,e,SchwartzMap.fourier_lineDerivOp_eq,ta,nX,Finset.mul_sum,Finset.sum_mul]
  --> ⊢ ∑ i, 4 * π ^ 2 * ξ.ofLp i ^ 2 * ‖(𝓕 (cx u)) ξ‖ ^ 2 = ∑ x, ‖((2 * ↑π * Complex.I) • (SchwartzMap.smulLeftCLM ℂ fun x_1 => ⟪x_1, eX x⟫) (𝓕 (cx u))) ξ‖ ^ 2
  congr 1; ext p; simp [t]; simp [eX,EuclideanSpace.inner_single_right,mul_pow]; /-> p : Fin 3 × Fin 3  ⊢ 4 * π ^ 2 * ξ.ofLp p ^ 2 * ‖(𝓕 (cx u)) ξ‖ ^ 2 = 2 ^ 2 * π ^ 2 * (ξ.ofLp p ^ 2 * ‖(𝓕 (cx u)) ξ‖ ^ 2) -/ ring
lemma FTc (f ξ) : conj (FT f ξ) = FT f (-ξ) := by simp [FTe,←integral_conj,←Complex.exp_conj,map_ofNat]
lemma FP.pair {f R} (h : FP f R) (u : SS) : HI volume (fun ξ => R ξ*(FT u ξ).re) (∫ x, f x*u x) := by
  have e (ξ) : (𝓕⁻ (cx u)) ξ = conj (FT u ξ) := by rw [FTc]; /-> ⊢ (𝓕⁻ (cx u)) ξ = FT (⇑u) (-ξ) -/ rfl
  have k : ∫ ξ, FT f ξ*(𝓕⁻ (cx u)) ξ = ∫ x, (f x:ℂ)*(𝓕 (𝓕⁻ (cx u))) x := by
    have := VectorFourier.integral_fourierIntegral_smul_eq_flip (L:=innerₗ X) (ν:=volume) continuous_fourierChar continuous_inner (h.i.ofReal (𝕜:=ℂ)) (𝓕⁻ (cx u)).integrable
    --> this : ∫ (ξ : X), VectorFourier.fourierIntegral 𝐞 volume (innerₗ X) (fun x => ↑(f x)) ξ • (𝓕⁻ (cx u)) ξ = ∫ (x : X), ↑(f x) • VectorFourier.fourierIntegral 𝐞 volume (innerₗ X).flip (⇑(𝓕⁻ (cx u))) x ∂volume
    rw [flip_innerₗ] at this; /-> this : … = ∫ (x : X), ↑(f x) • VectorFourier.fourierIntegral 𝐞 volume (innerₗ X) (⇑(𝓕⁻ (cx u))) x ∂volume -/ exact this
  have I : Integrable fun ξ => FT f ξ*(𝓕⁻ (cx u)) ξ := (𝓕⁻ (cx u)).integrable.bdd_mul (VectorFourier.fourierIntegral_continuous (L:=innerₗ X) continuous_fourierChar continuous_inner (h.i.ofReal (𝕜:=ℂ))).aestronglyMeasurable (.of_forall fun ξ => VectorFourier.norm_fourierIntegral_le_integral_norm _ _ _ _ _)
  refine ((hi I.re).to (by simp [e,h.e])).val ?_
  --> ⊢ ∫ (x : X), RCLike.re (FT f x * (𝓕⁻ (cx u)) x) = ∫ (x : X), f x * u x
  rw [integral_re I,k]; /-> ⊢ RCLike.re (∫ (x : X), ↑(f x) * (𝓕 (𝓕⁻ (cx u))) x) = ∫ (x : X), f x * u x -/ simp [cx,←Complex.ofReal_mul,integral_complex_ofReal]
lemma mult {L : X → ℝ} (t : L.HasTemperateGrowth) (e : ∀ x, L (-x)=L x) (u : SS) : ∃ v : SS, ∀ ξ, FT v ξ = L ξ*FT u ξ := by
  let g := SchwartzMap.smulLeftCLM ℂ L (𝓕 (cx u))
  have G (ξ) : g ξ = L ξ*FT u ξ := by simp [g,t,FTs]
  refine ⟨(𝓕⁻ g).postcompCLM Complex.reCLM,fun ξ => ?_⟩
  --> ξ : X  ⊢ FT (⇑((SchwartzMap.postcompCLM Complex.reCLM) (𝓕⁻ g))) ξ = ↑(L ξ) * FT (⇑u) ξ
  have : cx ((𝓕⁻ g).postcompCLM Complex.reCLM) = 𝓕⁻ g := by
    ext x; refine Complex.conj_eq_iff_re.1 (?_ : conj ((𝓕⁻ g) x) = (𝓕⁻ g) x)
    --> x : X  ⊢ (starRingEnd ℂ) ((𝓕⁻ g) x) = (𝓕⁻ g) x
    rw [SchwartzMap.fourierInv_coe,Real.fourierInv_eq',←integral_conj,←integral_neg_eq_self]
    --> ⊢ ∫ (x_1 : X), (starRingEnd ℂ) (Complex.exp (↑(2 * π * ⟪-x_1, x⟫) * Complex.I) • g (-x_1)) = ∫ (v : X), Complex.exp (↑(2 * π * ⟪v, x⟫) * Complex.I) • g v
    simp [G,e,FTc,←Complex.exp_conj,map_ofNat]
  rw [FTs,this]; /-> ⊢ (𝓕 (𝓕⁻ g)) ξ = ↑(L ξ) * FT (⇑u) ξ -/ simp [G]
lemma cns (z : ℂ) : ‖z‖^2=z.re^2+z.im^2 := by rw [Complex.sq_norm,Complex.normSq_apply]; ring
def ff (l κ g η c x : ℝ) := g+κ*x+(max ((1-κ)*x-l-g-c) 0)^2/(1/η+243-l-g-2*c+(1.05-κ)*x)
lemma lower {l κ g η c} (H : Crude l κ g η c) (hη : 0<η) (hκ : 0 ≤ κ) (k1 : κ<1) (hg : 0<g) (hA : 0<1/η+243-l-g-2*c)
    {m P Y : X → ℝ} (hm : ∀ ξ, 1 ≤ ff l κ g η c (ta ξ)*m ξ) (ψ : SS) (hP : FP ψ P) (hY : FP (fun x => Vp x*ψ x) Y)
    {F} (I : HI volume (fun ξ => m ξ*((ta ξ-l)*P ξ+Y ξ)^2) F) (h1 : F ≤ QQ l ψ) (h2 : QQ l ψ<g*NN ψ) (φ : SS) : 0 ≤ QQ l φ := by
  obtain ⟨Φ,cΦ,iΦ,C,H⟩ := H
  --> Φ : X → ℝ;  cΦ : Continuous Φ;  iΦ : Integrable (fun x => Φ x ^ 2) volume;  C : ℝ
  --> H : ∀ (u : X → ℝ), Cc u → κ * TT u + g * NN u + η * WW c u ≤ QQ l u + C * (∫ (x : X), Φ x * u x) ^ 2
  have J (u : SS) : Integrable fun x => Φ x*u x := imul iΦ (Sq u) (by fun_prop)
  have H (u : SS) : κ*TT u+g*NN u+η*WW c u ≤ QQ l u+C*(∫ x, Φ x*u x)^2 := le_of_tendsto_of_tendsto' ((((tT u).const_mul _).add ((tN u).const_mul _)).add ((tW u (SW u c).i).const_mul _)) ((tQ u l).add (((tL u (J u)).pow 2).const_mul _)) fun n => H _ (cutc u n)
  unfold ff at hm
  --> hm : ∀ (ξ : X), 1 ≤ (g + κ * ta ξ + max ((1 - κ) * ta ξ - l - g - c) 0 ^ 2 / (1 / η + 243 - l - g - 2 * c + (1.05 - κ) * ta ξ)) * m ξ
  generalize eA : 1/η+243-l-g-2*c=A at hA hm
  --> A : ℝ;  eA : 1 / η + 243 - l - g - 2 * c = A;  hA : 0 < A
  --> hm : ∀ (ξ : X), 1 ≤ (g + κ * ta ξ + max ((1 - κ) * ta ξ - l - g - c) 0 ^ 2 / (A + (1.05 - κ) * ta ξ)) * m ξ
  have hB : 0<1.05-κ := by linarith
  have dp (ξ) : 0<A+(1.05-κ)*ta ξ := by have := tap ξ; /-> this : 0 ≤ ta ξ -/ positivity
  let θ (ξ) := ((1-κ)*ta ξ-l-g-c)*(A+(1.05-κ)*ta ξ)⁻¹
  let f (ξ) := g+κ*ta ξ+(max ((1-κ)*ta ξ-l-g-c) 0)^2/(A+(1.05-κ)*ta ξ)
  have fg (ξ) : g ≤ f ξ := by have := tap ξ; simp only [f,add_assoc,le_add_iff_nonneg_right]; /-> this : 0 ≤ ta ξ  ⊢ 0 ≤ κ * ta ξ + max ((1 - κ) * ta ξ - l - g - c) 0 ^ 2 / (A + (1.05 - κ) * ta ξ) -/ positivity
  have t : Function.HasTemperateGrowth fun ξ => 1-θ ξ := by
    have a := Function.hasTemperateGrowth_norm_sq X
    --> a : Function.HasTemperateGrowth fun x => ‖x‖ ^ 2
    have b : Function.HasTemperateGrowth fun ξ => (A+(1.05-κ)*ta ξ)⁻¹ := by
      refine (congrArg Function.HasTemperateGrowth (funext fun ξ => ?_)).mpr ((Function.HasTemperateGrowth.const A⁻¹).fun_mul ((Function.hasTemperateGrowth_one_add_norm_sq_rpow X (-1)).comp (√((1.05-κ)*4*π^2/A)•ContinuousLinearMap.id ℝ X).hasTemperateGrowth))
      --> ξ : X
      --> ⊢ (A + (1.05 - κ) * ta ξ)⁻¹ = A⁻¹ * ((fun x => (1 + ‖x‖ ^ 2) ^ (-1)) ∘ ⇑(√((1.05 - κ) * 4 * π ^ 2 / A) • ContinuousLinearMap.id ℝ X)) ξ
      simp only [Function.comp,rpow_neg_one,ContinuousLinearMap.smul_apply,ContinuousLinearMap.id_apply,norm_smul,mul_pow,norm_eq_abs,sq_abs,←mul_inv,ta]
      --> ⊢ (A + (1.05 - κ) * (4 * π ^ 2 * ‖ξ‖ ^ 2))⁻¹ = (A * (1 + √((1.05 - κ) * 4 * π ^ 2 / A) ^ 2 * ‖ξ‖ ^ 2))⁻¹
      rw [sq_sqrt (by positivity)]; congr 1; /-> ⊢ A + (1.05 - κ) * (4 * π ^ 2 * ‖ξ‖ ^ 2) = A * (1 + (1.05 - κ) * 4 * π ^ 2 / A * ‖ξ‖ ^ 2) -/ field_simp
    exact (Function.HasTemperateGrowth.const 1).fun_sub (.fun_mul (by unfold ta; fun_prop) b)
  have M := mult t (by simp [θ,ta])
  --> M : ∀ (u : SS), ∃ v, ∀ (ξ : X), FT (⇑v) ξ = ↑(1 - θ ξ) * FT (⇑u) ξ
  have K (u v : SS) (e : ∀ ξ, FT v ξ = (1-θ ξ:ℝ)*FT u ξ) (z : ∫ x, Φ x*v x=0) {G a} (i : HI volume G a) (b : ∀ ξ, G ξ ≤ f ξ*‖FT u ξ‖^2) : a ≤ QQ l u := by
    obtain ⟨w,hw⟩ : ∃ w, w=u+(-1:ℝ)•v := ⟨_,rfl⟩
    have k1 := H v
    --> k1 : κ * TT ⇑v + g * NN ⇑v + η * WW c ⇑v ≤ QQ l ⇑v + C * (∫ (x : X), Φ x * v x) ^ 2
    have k2 := Sweak w
    --> k2 : 0 ≤ 5e-2 * TT ⇑w + VV ⇑w + 243 * NN ⇑w
    have k3 := (((((SV u).sub (SV v)).sub (SV w)).add ((((SN u).sub (SN v)).sub (SN w)).mul c)).add (((SW v c).mul η).add ((SN w).mul (1/η)))).pos fun x =>
      (show 0 ≤ (η*(Vp x+c)*v x+w x)^2/η by positivity).trans_eq (by simp [hw]; field_simp; /-> x : X  ⊢ (η * (Vp x + c) * v x + (u x + -v x)) ^ 2 = η * (Vp x + c) * (u x ^ 2 - v x ^ 2 - (u x + -v x) ^ 2) + (η ^ 2 * (Vp x + c) ^ 2 * v x ^ 2 + (u x + -v x) ^ 2) -/ ring)
    --> k3 : 0 ≤ VV ⇑u - VV ⇑v - VV ⇑w + c * (NN ⇑u - NN ⇑v - NN ⇑w) + (η * WW c ⇑v + 1 / η * NN ⇑w)
    have k4 := i.le (((((((pT u).sub ((pN u).mul (l+c))).add ((pT v).mul (κ-1))).add ((pN v).mul (l+c+g))).sub ((pT w).mul 0.05)).sub ((pN w).mul (1/η+243-c)))) fun ξ => (b ξ).trans (by
      --> ξ : X
      --> ⊢ f ξ * ‖FT (⇑u) ξ‖ ^ 2 ≤ ta ξ * ‖FT (⇑u) ξ‖ ^ 2 - (l + c) * ‖FT (⇑u) ξ‖ ^ 2 + (κ - 1) * (ta ξ * ‖FT (⇑v) ξ‖ ^ 2) + (l + c + g) * ‖FT (⇑v) ξ‖ ^ 2 - 5e-2 * (ta ξ * ‖FT (⇑w) ξ‖ ^ 2) - (1 / η + 243 - c) * ‖FT (⇑w) ξ‖ ^ 2
      have d := dp ξ
      --> d : 0 < A + (1.05 - κ) * ta ξ
      have : f ξ ≤ g+κ*ta ξ+(2*θ ξ*((1-κ)*ta ξ-l-g-c)-θ ξ^2*(A+(1.05-κ)*ta ξ)) := by
        simp only [f,θ]; generalize (1-κ)*ta ξ-l-g-c=b; generalize A+(1.05-κ)*ta ξ=D at d
        --> b D : ℝ;  d : 0 < D
        --> ⊢ g + κ * ta ξ + max b 0 ^ 2 / D ≤ g + κ * ta ξ + (2 * (b * D⁻¹) * b - (b * D⁻¹) ^ 2 * D)
        gcongr _+?_; field_simp; /-> ⊢ max b 0 ^ 2 ≤ b ^ 2 * (2 - 1) -/ rcases le_total b 0 with h|h <;> simp [h] <;> linarith [sq_nonneg b]
      refine (mul_le_mul_of_nonneg_right this (sq_nonneg _)).trans_eq ?_
      --> ⊢ (g + κ * ta ξ + (2 * θ ξ * ((1 - κ) * ta ξ - l - g - c) - θ ξ ^ 2 * (A + (1.05 - κ) * ta ξ))) * ‖FT (⇑u) ξ‖ ^ 2 = …
      simp only [hw,FTl,e,cns,Complex.add_re,Complex.add_im,Complex.re_ofReal_mul,Complex.im_ofReal_mul]; rw [←eA]; ring)
    --> k4 : a ≤ TT ⇑u - (l + c) * NN ⇑u + (κ - 1) * TT ⇑v + (l + c + g) * NN ⇑v - 5e-2 * TT ⇑w - (1 / η + 243 - c) * NN ⇑w
    rw [z] at k1; unfold QQ at k1 ⊢; /-> k1 : κ * TT ⇑v + g * NN ⇑v + η * WW c ⇑v ≤ TT ⇑v + VV ⇑v - l * NN ⇑v + C * 0 ^ 2  ⊢ a ≤ TT ⇑u + VV ⇑u - l * NN ⇑u -/ linear_combination k1+k2+k3+k4
  obtain ⟨a,ha⟩ := M ψ
  --> a : SS;  ha : ∀ (ξ : X), FT (⇑a) ξ = ↑(1 - θ ξ) * FT (⇑ψ) ξ
  obtain ⟨b,hb⟩ := M φ
  --> b : SS;  hb : ∀ (ξ : X), FT (⇑b) ξ = ↑(1 - θ ξ) * FT (⇑φ) ξ
  have n : ∫ x, Φ x*a x ≠ 0 := fun z => h2.not_ge (K ψ a ha z ((pN ψ).mul g) fun ξ => by gcongr; /-> z : ∫ (x : X), Φ x * a x = 0;  ξ : X  ⊢ g ≤ f ξ -/ exact fg ξ)
  obtain ⟨s,hs⟩ : ∃ s, (∫ x, Φ x*b x)+s*∫ x, Φ x*a x=0 := ⟨-(∫ x, Φ x*b x)/∫ x, Φ x*a x,by rw [div_mul_cancel₀ _ n]; /-> ⊢ (∫ (x : X), Φ x * b x) + -∫ (x : X), Φ x * b x = 0 -/ ring⟩
  obtain ⟨u,hu⟩ : ∃ u, u=φ+s•ψ := ⟨_,rfl⟩
  have q (u : SS) := (pT u).sub ((pN u).mul l)
  --> q : ∀ (u : SS), HI volume (fun x => ta x * ‖FT (⇑u) x‖ ^ 2 - l * ‖FT (⇑u) x‖ ^ 2) (TT ⇑u - l * NN ⇑u)
  have k1 := K u (b+s•a) (fun ξ => by simp only [hu,FTl,ha,hb]; ring) ((((hi (J b)).add ((hi (J a)).mul s)).to fun x => by simp; ring).e.trans hs)
    (((((q u).sub (q φ)).add (((q ψ).sub I).mul (s^2)))).add ((hY.pair u).mul (2*s))) fun ξ => by
      --> ξ : X
      --> ⊢ ta ξ * ‖FT (⇑u) ξ‖ ^ 2 - l * ‖FT (⇑u) ξ‖ ^ 2 - (ta ξ * ‖FT (⇑φ) ξ‖ ^ 2 - l * ‖FT (⇑φ) ξ‖ ^ 2) + s ^ 2 * (ta ξ * ‖FT (⇑ψ) ξ‖ ^ 2 - l * ‖FT (⇑ψ) ξ‖ ^ 2 - m ξ * ((ta ξ - l) * P ξ + Y ξ) ^ 2) + 2 * s * (Y ξ * (FT (⇑u) ξ).re) ≤ f ξ * ‖FT (⇑u) ξ‖ ^ 2
      have p := hg.trans_le (fg ξ)
      --> p : 0 < f ξ
      have this (r x y : ℝ) : 2*r*x-m ξ*r^2 ≤ f ξ*(x^2+y^2) := le_of_mul_le_mul_left (by have k : 1 ≤ f ξ*m ξ := hm ξ; linear_combination r^2*k+sq_nonneg (f ξ*x-r)+sq_nonneg (f ξ*y)) p
      have := this (s*((ta ξ-l)*P ξ+Y ξ)) (FT u ξ).re (FT u ξ).im
      --> this : 2 * (s * ((ta ξ - l) * P ξ + Y ξ)) * (FT (⇑u) ξ).re - m ξ * (s * ((ta ξ - l) * P ξ + Y ξ)) ^ 2 ≤ f ξ * ((FT (⇑u) ξ).re ^ 2 + (FT (⇑u) ξ).im ^ 2)
      simp only [hu,FTl,hP.e,cns,Complex.add_re,Complex.add_im,Complex.re_ofReal_mul,Complex.im_ofReal_mul,Complex.ofReal_re,Complex.ofReal_im] at this ⊢
      --> this : 2 * (s * ((ta ξ - l) * P ξ + Y ξ)) * ((FT (⇑φ) ξ).re + s * P ξ) - … ≤ f ξ * (((FT (⇑φ) ξ).re + s * P ξ) ^ 2 + ((FT (⇑φ) ξ).im + s * 0) ^ 2)
      --> ⊢ (long)
      linear_combination this
  --> k1 : TT ⇑u - l * NN ⇑u - (TT ⇑φ - l * NN ⇑φ) + s ^ 2 * (TT ⇑ψ - l * NN ⇑ψ - F) + 2 * s * ∫ (x : X), Vp x * ψ x * u x ≤ QQ l ⇑u
  have k2 := (((SV u).add ((SV ψ).mul (s^2))).sub ((hi (SVb ψ u)).mul (2*s))).le (SV φ) fun x => le_of_eq (by simp [hu]; /-> x : X  ⊢ Vp x * (φ x + s * ψ x) ^ 2 + s ^ 2 * (Vp x * ψ x ^ 2) - 2 * s * (Vp x * ψ x * (φ x + s * ψ x)) = Vp x * φ x ^ 2 -/ ring)
  --> k2 : VV ⇑u + s ^ 2 * VV ⇑ψ - 2 * s * ∫ (x : X), Vp x * ψ x * u x ≤ VV ⇑φ
  unfold QQ at *; linear_combination k1+k2+s^2*h1
lemma ffm {l κ g η c x y : ℝ} (hκ : 0 ≤ κ) (k1 : κ<1) (hA : 0<1/η+243-l-g-2*c) (hc : 0 ≤ l+g+c) (p : 0 ≤ x) (h : x ≤ y) : g ≤ ff l κ g η c x ∧ ff l κ g η c x ≤ ff l κ g η c y := by
  unfold ff; generalize 1/η+243-l-g-2*c=A at hA
  --> A : ℝ;  hA : 0 < A
  --> ⊢ g ≤ g + κ * x + max ((1 - κ) * x - l - g - c) 0 ^ 2 / (A + (1.05 - κ) * x) ∧ g + κ * x + max ((1 - κ) * x - l - g - c) 0 ^ 2 / (A + (1.05 - κ) * x) ≤ g + κ * y + max ((1 - κ) * y - l - g - c) 0 ^ 2 / (A + (1.05 - κ) * y)
  have hB : 0<1.05-κ := by linarith
  have hC : 0<1-κ := by linarith
  have := p.trans h
  --> this : 0 ≤ y
  refine ⟨by rw [add_assoc,le_add_iff_nonneg_right]; positivity,add_le_add (by gcongr) ?_⟩
  --> ⊢ max ((1 - κ) * x - l - g - c) 0 ^ 2 / (A + (1.05 - κ) * x) ≤ max ((1 - κ) * y - l - g - c) 0 ^ 2 / (A + (1.05 - κ) * y)
  rcases le_total ((1-κ)*x-l-g-c) 0 with k|k
  --> k : (1 - κ) * x - l - g - c ≤ 0
  · rw [max_eq_right k]; simp only [zero_pow two_ne_zero,zero_div]; /-> ⊢ 0 ≤ max ((1 - κ) * y - l - g - c) 0 ^ 2 / (A + (1.05 - κ) * y) -/ positivity
  --> k : 0 ≤ (1 - κ) * x - l - g - c
  have k' : (1-κ)*x-l-g-c ≤ (1-κ)*y-l-g-c := by gcongr
  rw [max_eq_left k,max_eq_left (k.trans k'),sq,sq,mul_div_assoc,mul_div_assoc]
  --> ⊢ ((1 - κ) * x - l - g - c) * (((1 - κ) * x - l - g - c) / (A + (1.05 - κ) * x)) ≤ ((1 - κ) * y - l - g - c) * (((1 - κ) * y - l - g - c) / (A + (1.05 - κ) * y))
  refine mul_le_mul k' ?_ (div_nonneg k (by positivity)) (k.trans k')
  --> ⊢ ((1 - κ) * x - l - g - c) / (A + (1.05 - κ) * x) ≤ ((1 - κ) * y - l - g - c) / (A + (1.05 - κ) * y)
  rw [div_le_div_iff₀ (by positivity) (by positivity)]
  --> ⊢ ((1 - κ) * x - l - g - c) * (A + (1.05 - κ) * y) ≤ ((1 - κ) * y - l - g - c) * (A + (1.05 - κ) * x)
  linarith [mul_le_mul_of_nonneg_left h (add_nonneg (mul_pos hC hA).le (mul_nonneg hB.le hc))]
end
noncomputable section
open MeasureTheory Real Set Filter Topology
open scoped ContDiff RealInnerProductSpace
set_option maxHeartbeats 1000000
def fl (A : S6) : S6 := ⟨A.a,A.b,A.c,-A.d,-A.e,A.f⟩
lemma flfl (A) : fl (fl A)=A := by simp [fl]
lemma Gfl (A x) : Ga A (fx x) = Ga (fl A) x := by unfold Ga Qf; congr 3; ext k; un; simp [fx,fl]; /-> k : Fin 3  ⊢ -((-(A.a * x.ofLp (0, k)) + A.d * x.ofLp (1, k) + A.e * x.ofLp (2, k)) * x.ofLp (0, k)) = (A.a * x.ofLp (0, k) + -(A.d * x.ofLp (1, k)) + -(A.e * x.ofLp (2, k))) * x.ofLp (0, k) -/ ring
lemma defl (A) : de (fl A)=de A := by simp only [fl,de]; /-> ⊢ A.a * (A.b * A.c - A.f * A.f) + -A.d * (-A.e * A.f - -A.d * A.c) + -A.e * (-A.d * A.f - -A.e * A.b) = A.a * (A.b * A.c - A.f * A.f) + A.d * (A.e * A.f - A.d * A.c) + A.e * (A.d * A.f - A.e * A.b) -/ ring
lemma pfl (A x) : ph A (fx x) = ph (fl A) x := by simp only [ph,Gfl,defl,iv]; congr 2; ext <;> simp only [fl] <;> ring
def fv (v : V3) : V3 := ![-v 0,v 1,v 2]
lemma PD.f {A} (h : PD A) : PD (fl A) := fun v n => (h (fv v) fun k => n (by simp [fv] at k; ext i; fin_cases i <;> simp [k])).trans_eq (by simp only [fl,fv]; /-> ⊢ bf A ![-v 0, v 1, v 2] ![-v 0, v 1, v 2] = bf { a := A.a, b := A.b, c := A.c, d := -A.d, e := -A.e, f := A.f } v v -/ ur)
lemma Cfl (A x) {w y} (h : y=fv w ∨ y= -fv w) : Co A w (fx x) = Co (fl A) y x := by
  have a : bf (fl A) y y = bf A w w := by rcases h with rfl|rfl <;> un <;> simp [fl,fv] <;> ring
  have b (t) : up (fl A) (mv (fl A) y) t = fl (up A (mv A w) t) := by rcases h with rfl|rfl <;> ext <;> simp only [fl,fv,up,mv,Pi.neg_apply,Matrix.cons_val] <;> ring
  simp only [Co,el,a,b,Gfl]
def YY (A : S6) (x : X) := ∑ p ∈ Finset.range 6, (2*qq p)*Co A (ww p) x
def RR (l : ℝ) (A : S6) (x : X) := (ta x-l)*Ga A x+YY A x
lemma Rfl (l A x) : RR l A (fx x) = RR l (fl A) x := by
  have C (p q) := Cfl A x (w:=ww p) (y:=ww q)
  --> C : ∀ (p q : ℕ), ww q = fv (ww p) ∨ ww q = -fv (ww p) → Co A (ww p) (fx x) = Co (fl A) (ww q) x
  simp only [RR,ta,fxn,Gfl,YY,Finset.sum_range_succ,Finset.sum_range_zero]
  rw [C 0 1,C 1 0,C 2 2,C 3 3,C 4 5,C 5 4]
  · simp [qq]; /-> ⊢ -(2 * 4 * Co (fl A) (ww 1) x) + -(2 * 4 * Co (fl A) (ww 0) x) + -(2 * 4 * Co (fl A) (ww 2) x) + 2 * Co (fl A) (ww 3) x + 2 * Co (fl A) (ww 5) x + 2 * Co (fl A) (ww 4) x = -(2 * 4 * Co (fl A) (ww 0) x) + -(2 * 4 * Co (fl A) (ww 1) x) + -(2 * 4 * Co (fl A) (ww 2) x) + 2 * Co (fl A) (ww 3) x + 2 * Co (fl A) (ww 4) x + 2 * Co (fl A) (ww 5) x -/ ring
  --> ⊢ ww 4 = fv (ww 5) ∨ ww 4 = -fv (ww 5)
  all_goals simp [ww,fv]
lemma PD.fy {A} (h : PD A) : FP (fun x => Vp x*ph A x) (YY A) := by
  convert FP.sum (.range 6) fun p _ => (cfp h (wn p)).mul (qq p) using 2 <;> simp only [Vp,YY,Finset.sum_mul] <;> congr 1 <;> ext <;> ring
lemma tri (f : ℕ → ℕ → ℝ) (c : ℕ → ℝ) (n) (h : ∀ i<n, ∀ j<n, f i j=f j i) : ∑ i ∈ Finset.range n, c i*∑ j ∈ Finset.range n, c j*f i j = ∑ i ∈ Finset.range n, c i*(c i*f i i+2*∑ j ∈ Finset.range i, c j*f i j) := …  -- left out, as it's proved elsewhere
def rA (D A : S6) (p : ℕ) := (√(al D A (ww p)))⁻¹
def sid (T r : ℝ) (v : V3) := r*(T+2*π*dt v v*r*r)
def KK (l : ℝ) (m : ℕ) (A B C : S6) : ℝ :=
  let D := iv C
  let T := 6*π*tra D-l
  (if m=0 then 1 else if m=1 then T+∑ p ∈ Finset.range 6, 2*qq p*rA D A p else
    T*T+24*π^2*tr2 D+∑ q ∈ Finset.range 6, 2*qq q*(sid T (rA D A q) (mv D (mv A (ww q)))+
      (let r := if m=2 then rA D A q else rA D B q
       sid T r (mv D (mv B (ww q)))+if m=2 then 2*qq q*(π/2*(r*r))+2*∑ p ∈ Finset.range q, 2*qq p*as3 (bf D (mv A (ww p)) (mv B (ww q))) (rA D A p*r) else ∑ p ∈ Finset.range 6, 2*qq p*as3 (bf D (mv A (ww p)) (mv B (ww q))) (rA D A p*r))))*dq (de C)
section
variable {A B : S6} (a : PD A) (b : PD B) (l : ℝ)
include a b
lemma gal (w y) : bf (iv (ad A B)) (mv A w) (mv B y) = bf A w y-bf (iv (ad A B)) (mv A w) (mv A y) := by
  rw [eq_sub_iff_add_eq]; conv_rhs => rw [bf,←(a.ad b.s).mi (mv A w)]
  --> ⊢ bf (iv (ad A B)) (mv A w) (mv B y) + bf (iv (ad A B)) (mv A w) (mv A y) = dt (mv (ad A B) (mv (iv (ad A B)) (mv A w))) y
  generalize iv (ad A B)=D; /-> D : S6  ⊢ bf D (mv A w) (mv B y) + bf D (mv A w) (mv A y) = dt (mv (ad A B) (mv D (mv A w))) y -/ ur
lemma ras (p) : rA (iv (ad A B)) B p = rA (iv (ad A B)) A p := by rw [rA,rA,al,al,←gal a b,adc,←gal b a,bfc]
lemma K0 : HI volume (fun x => Ga A x*Ga B x) (KK l 0 A B (ad A B)) := by simpa [KK,←Gad] using (a.ad b.s).m0
lemma K1 : HI volume (fun x => RR l A x*Ga B x) (KK l 1 A B (ad A B)) :=
  ((((a.ad b.s).m1.sub ((a.ad b.s).m0.mul l)).add (HI.sum (.range 6) fun p _ => (I01 a (wn p) b rfl).mul (2*qq p))).to fun x => by simp only [RR,YY,Gad,Finset.sum_range_succ,Finset.sum_range_zero]; ring).val (by simp [KK,rA,Finset.sum_range_succ]; ring)
lemma K3 {t} (p : 0 ≤ t) : HI volume (fun x => RR l A x*(Ga (sc t) x*RR l B x)) (KK l 3 A B (ad A (ad B (sc t)))) := by
  have k := PSc p
  --> k : PS (sc t)
  have c := a.ad (b.ad k).s
  --> c : PD (ad A (ad B (sc t)))
  have e : ad B (ad A (sc t)) = ad A (ad B (sc t)) := by ext <;> ur
  have := ((c.m2.sub (c.m1.mul (2*l))).add (c.m0.mul (l^2))).add (HI.sum (.range 6) fun q _ => ((((I11 a (wn q) (b.ad k) rfl).sub ((I01 a (wn q) (b.ad k) rfl).mul l)).add ((I11 b (wn q) (a.ad k) e).sub ((I01 b (wn q) (a.ad k) e).mul l))).add (HI.sum (.range 6) fun p _ => (I22 a (wn p) b (wn q) k rfl).mul (2*qq p))).mul (2*qq q))
  refine (this.to fun x => by simp only [RR,YY,Gad,Finset.sum_range_succ,Finset.sum_range_zero]; ring).val ?_
  simp only [KK,←rA.eq_1,sid,Nat.reduceEqDiff,if_false,OfNat.ofNat_ne_zero,Finset.sum_range_succ,Finset.sum_range_zero]; ring
lemma K2 : HI volume (fun x => RR l A x*RR l B x) (KK l 2 A B (ad A B)) := by
  refine ((K3 a b l le_rfl).to (by simp [Gsc])).val ?_
  --> ⊢ KK l 3 A B (ad A (ad B (sc 0))) = KK l 2 A B (ad A B)
  simp only [KK,ad0,ras a b,Nat.reduceEqDiff,if_false,if_true,OfNat.ofNat_ne_zero,mul_add (2*qq _) (sid _ _ _),Finset.sum_add_distrib]
  rw [tri]
  · congr! 8 with q
    --> q : ℕ;  a✝ : q ∈ Finset.range 6
    --> ⊢ as3 (bf (iv (ad A B)) (mv A (ww q)) (mv B (ww q))) (rA (iv (ad A B)) A q * rA (iv (ad A B)) A q) = π / 2 * (rA (iv (ad A B)) A q * rA (iv (ad A B)) A q)
    have p := alp a (wn q) b
    --> p : 0 < al (iv (ad A B)) A (ww q)
    rw [gal a b,←al,rA,←mul_inv,mul_self_sqrt p.le,as3,if_neg p.ne',mul_inv_cancel₀ p.ne',arcsin_one]; /-> ⊢ π / 2 / al (iv (ad A B)) A (ww q) = π / 2 * (al (iv (ad A B)) A (ww q))⁻¹ -/ rfl
  --> ⊢ ∀ i < 6, ∀ j < 6, as3 (bf (iv (ad A B)) (mv A (ww j)) (mv B (ww i))) (rA (iv (ad A B)) A j * rA (iv (ad A B)) A i) = as3 (bf (iv (ad A B)) (mv A (ww i)) (mv B (ww j))) (rA (iv (ad A B)) A i * rA (iv (ad A B)) A j)
  · intro i _ j _; /-> i : ℕ;  a✝¹ : i < 6;  j : ℕ;  a✝ : j < 6 -/ rw [gal a b,gal a b,bfc A,bfc (iv _),mul_comm]
end
def AA (i : ℕ) : S6 := ⟨Numerics.Aa i,Numerics.Ab i,Numerics.Ac i,Numerics.Ad i,Numerics.Ae i,Numerics.Af i⟩
lemma Ao (i) : AA (2*i+1) = fl (AA (2*i)) := by simp [AA,fl,Numerics.Aa,Numerics.Ab,Numerics.Ac,Numerics.Ad,Numerics.Ae,Numerics.Af,Numerics.gm,show (2*i+1)/2=i by omega]
lemma B9e (g00 g01 g02 g10 g11 g12 g20 g21 g22 r0 r1 r2 s0 s1 s2 : ℝ) : Numerics.B9 g00 g01 g02 g10 g11 g12 g20 g21 g22 r0 r1 r2 s0 s1 s2 = as3 g00 (r0*s0)+as3 g01 (r0*s1)+as3 g02 (r0*s2)+as3 g10 (r1*s0)+as3 g11 (r1*s1)+as3 g12 (r1*s2)+as3 g20 (r2*s0)+as3 g21 (r2*s1)+as3 g22 (r2*s2) := by
  unfold Numerics.B9; dsimp only; split_ifs with h
  --> h : g00 * g01 * g02 * g10 * g11 * g12 * g20 * g21 * g22 = Numerics.zero
  --> ⊢ Numerics.as3 g00 (r0 * s0) + Numerics.as3 g01 (r0 * s1) + Numerics.as3 g02 (r0 * s2) + Numerics.as3 g10 (r1 * s0) + Numerics.as3 g11 (r1 * s1) + Numerics.as3 g12 (r1 * s2) + Numerics.as3 g20 (r2 * s0) + Numerics.as3 g21 (r2 * s1) + Numerics.as3 g22 (r2 * s2) = …
  · rfl
  --> h : ¬g00 * g01 * g02 * g10 * g11 * g12 * g20 * g21 * g22 = Numerics.zero  ⊢ (long)
  simp only [Numerics.zero,mul_eq_zero,not_or] at h
  --> h : (((((((¬g00 = 0 ∧ ¬g01 = 0) ∧ ¬g02 = 0) ∧ ¬g10 = 0) ∧ ¬g11 = 0) ∧ ¬g12 = 0) ∧ ¬g20 = 0) ∧ ¬g21 = 0) ∧ ¬g22 = 0
  --> ⊢ (long)
  simp only [as3,h,if_false]
  obtain ⟨⟨⟨⟨⟨⟨⟨⟨_,_⟩,_⟩,_⟩,_⟩,_⟩,_⟩,_⟩,_⟩ := h
  --> right✝⁷ : ¬g22 = 0;  right✝⁶ : ¬g21 = 0;  right✝⁵ : ¬g20 = 0;  right✝⁴ : ¬g12 = 0;  right✝³ : ¬g11 = 0
  --> right✝² : ¬g10 = 0;  right✝¹ : ¬g02 = 0;  left✝ : ¬g00 = 0;  right✝ : ¬g01 = 0  ⊢ (long)
  field_simp
def UU (D : S6) (i p : ℕ) := mv D (mv (AA i) (ww p))
def Gm (D : S6) (i j p q : ℕ) := bf D (mv (AA i) (ww p)) (mv (AA j) (ww q))
lemma fa0 (D : S6) (i p) : D.a*Numerics.vx i p+D.d*Numerics.vy i p+D.e*Numerics.vz i p = UU D i p 0 := rfl
lemma fb0 (D i k) : UU D i 0 k-UU D i 1 k = UU D i 3 k := by fin_cases k <;> simp [UU,w345,mv] <;> ring
lemma fc0 (D i j q) : Gm D i j 0 q-Gm D i j 1 q = Gm D i j 3 q := by simp only [Gm,w345]; un; simp only [Pi.sub_apply]; ring
lemma fd0 (D i j q) : Gm D i j q 0-Gm D i j q 1 = Gm D i j q 3 := by simp only [Gm,w345]; un; simp only [Pi.sub_apply]; ring
lemma fa1 (D : S6) (i p) : D.d*Numerics.vx i p+D.b*Numerics.vy i p+D.f*Numerics.vz i p = UU D i p 1 := rfl
lemma fb1 (D i k) : UU D i 0 k-UU D i 2 k = UU D i 4 k := by fin_cases k <;> simp [UU,w345,mv] <;> ring
lemma fc1 (D i j q) : Gm D i j 0 q-Gm D i j 2 q = Gm D i j 4 q := by simp only [Gm,w345]; un; simp only [Pi.sub_apply]; ring
lemma fd1 (D i j q) : Gm D i j q 0-Gm D i j q 2 = Gm D i j q 4 := by simp only [Gm,w345]; un; simp only [Pi.sub_apply]; ring
lemma fa2 (D : S6) (i p) : D.e*Numerics.vx i p+D.f*Numerics.vy i p+D.c*Numerics.vz i p = UU D i p 2 := rfl
lemma fb2 (D i k) : UU D i 1 k-UU D i 2 k = UU D i 5 k := by fin_cases k <;> simp [UU,w345,mv] <;> ring
lemma fc2 (D i j q) : Gm D i j 1 q-Gm D i j 2 q = Gm D i j 5 q := by simp only [Gm,w345]; un; simp only [Pi.sub_apply]; ring
lemma fd2 (D i j q) : Gm D i j q 1-Gm D i j q 2 = Gm D i j q 5 := by simp only [Gm,w345]; un; simp only [Pi.sub_apply]; ring
lemma fe (D i j p q) : UU D i p 0*Numerics.vx j q+UU D i p 1*Numerics.vy j q+UU D i p 2*Numerics.vz j q = Gm D i j p q := rfl
lemma fg (D i p) : Numerics.one/√(Numerics.vs i p-Gm D i i p p) = rA D (AA i) p := one_div _
lemma fz (i j) : (if i%2=0 ∧ j=i+1 then Numerics.zero else Gm (iv (ad (AA i) (AA j))) i j 2 3) = Gm (iv (ad (AA i) (AA j))) i j 2 3 := by
  split_ifs with h
  swap; /-> h : ¬(i % 2 = 0 ∧ j = i + 1)  ⊢ Gm (iv (ad (AA i) (AA j))) i j 2 3 = Gm (iv (ad (AA i) (AA j))) i j 2 3 -/ rfl
  --> h : i % 2 = 0 ∧ j = i + 1  ⊢ Numerics.zero = Gm (iv (ad (AA i) (AA j))) i j 2 3
  obtain ⟨k,rfl⟩ : ∃ k, i=2*k := ⟨i/2,by omega⟩
  --> ⊢ Numerics.zero = Gm (iv (ad (AA (2 * k)) (AA j))) (2 * k) j 2 3
  rw [Gm,h.2,Ao,Numerics.zero]; un; generalize de _=d; simp [ww,ad,fl]; /-> d : ℝ  ⊢ (long) -/ ring
lemma Kq (m t i j C D) (c : ad (AA i) (ad (AA j) (sc t))=C) (d : iv C=D) : Numerics.K m t i j = (if m=0 then 1 else if m=1 then Numerics.X1 D.a D.b D.c D.d D.e D.f i j else if m=2 then Numerics.X2 D.a D.b D.c D.d D.e D.f i j else Numerics.X3 D.a D.b D.c D.d D.e D.f i j)*dq (de C) := by
  subst c d
  rw [dq,←div_eq_mul_inv]; simp only [Numerics.K,ad,sc,add_zero,iv,de,AA,Numerics.one]
lemma Ke0 (i j) : Numerics.K 0 0 i j = KK Numerics.lo 0 (AA i) (AA j) (ad (AA i) (AA j)) := by rw [Kq _ _ _ _ _ _ rfl rfl]; simp [KK]
lemma Ke1 (i j) : Numerics.K 1 0 i j = KK Numerics.lo 1 (AA i) (AA j) (ad (AA i) (AA j)) := by
  rw [Kq _ _ _ _ _ _ rfl rfl]
  simp only [KK,ad0,Nat.reduceEqDiff,if_true,if_false,OfNat.ofNat_ne_zero,one_ne_zero]
  --> ⊢ Numerics.X1 (iv (ad (AA i) (AA j))).a (iv (ad (AA i) (AA j))).b (iv (ad (AA i) (AA j))).c (iv (ad (AA i) (AA j))).d (iv (ad (AA i) (AA j))).e (iv (ad (AA i) (AA j))).f i j * dq (de (ad (AA i) (AA j))) = (6 * π * tra (iv (ad (AA i) (AA j))) - Numerics.lo + ∑ p ∈ Finset.range 6, 2 * qq p * rA (iv (ad (AA i) (AA j))) (AA i) p) * dq (de (ad (AA i) (AA j)))
  simp only [Numerics.X1,fa0,fb0,fc0,fd0,fa1,fb1,fc1,fd1,fa2,fb2,fc2,fd2,fe,fg,fz,B9e,show Numerics.as3=as3 from rfl]
  --> ⊢ (Numerics.p6 * ((iv (ad (AA i) (AA j))).a + (iv (ad (AA i) (AA j))).b + (iv (ad (AA i) (AA j))).c) - Numerics.lo + Numerics.c2 * (rA (iv (ad (AA i) (AA j))) (AA i) 3 + rA (iv (ad (AA i) (AA j))) (AA i) 4 + rA (iv (ad (AA i) (AA j))) (AA i) 5 - Numerics.c4 * (rA (iv (ad (AA i) (AA j))) (AA i) 0 + rA (iv (ad (AA i) (AA j))) (AA i) 1 + rA (iv (ad (AA i) (AA j))) (AA i) 2))) * dq (de (ad (AA i) (AA j))) = …
  simp only [Gm,UU,sid,dt,tra,tr2,Finset.sum_range_succ,Finset.sum_range_zero,qq,Nat.reduceLT,if_true,if_false,Numerics.c2,Numerics.c4,Numerics.hq,Numerics.p2,Numerics.p6,Numerics.p24]
  ring
lemma Ke2 (i j) : Numerics.K 2 0 i j = KK Numerics.lo 2 (AA i) (AA j) (ad (AA i) (AA j)) := …  -- left out, as it's much like another proof
lemma Ke3 (t i j) : Numerics.K 3 t i j = KK Numerics.lo 3 (AA i) (AA j) (ad (AA i) (ad (AA j) (sc t))) := …  -- left out, as it's much like another proof
def cb' (R : S6 → X → ℝ) (x : X) := ∑ i ∈ Finset.range Numerics.n, Numerics.co i*(R (AA (2*i)) x+R (fl (AA (2*i))) x)
lemma quad (P : ∀ i<Numerics.n, PD (AA (2*i))) {R U : S6 → X → ℝ} (r : ∀ A x, R A (fx x)=R (fl A) x) (u : ∀ A x, U A (fx x)=U (fl A) x) {m t} (K : S6 → S6 → ℝ)
    (e : ∀ i j, Numerics.K m t i j = K (AA i) (AA j)) (h : ∀ {A B}, PD A → PD B → HI volume (fun x => R A x*U B x) (K A B)) (s : ∀ {A B}, PD A → PD B → K A B=K B A) :
    HI volume (fun x => cb' R x*cb' U x) (Numerics.form m t) := by
  have f {A B} (a : PD A) (b : PD B) : K (fl A) B = K A (fl B) := by
    rw [←(h a.f b).e,←(h a b.f).e,←integral_comp fxe]; /-> ⊢ ∫ (x : X), R (fl A) (fxe x) * U B (fxe x) = ∫ (x : X), R A x * U (fl B) x -/ simp only [show ⇑fxe=fx from rfl,r,u,flfl]
  have := HI.sum (.range Numerics.n) fun i a => (HI.sum (.range Numerics.n) fun j b =>
    have a := P i (by simpa using a); have b := P j (by simpa using b)
    ((((h a b).add (h a b.f)).add ((h a.f b).add (h a.f b.f))).val (b:=2*(K (AA (2*i)) (AA (2*j))+K (AA (2*i)) (fl (AA (2*j))))) (by rw [f a b,f a b.f,flfl]; ring)).mul (Numerics.co j)).mul (Numerics.co i)
  refine (this.to fun x => by rw [cb',cb',Finset.sum_mul]; simp only [Finset.mul_sum]; congr! 2; ring).val ?_
  --> ⊢ ∑ i ∈ Finset.range Numerics.n, Numerics.co i * ∑ i_1 ∈ Finset.range Numerics.n, Numerics.co i_1 * (2 * (K (AA (2 * i)) (AA (2 * i_1)) + K (AA (2 * i)) (fl (AA (2 * i_1))))) = Numerics.form m t
  simp only [mul_left_comm _ (2:ℝ),←Finset.mul_sum]
  --> ⊢ 2 * ∑ i ∈ Finset.range Numerics.n, Numerics.co i * ∑ i_1 ∈ Finset.range Numerics.n, Numerics.co i_1 * … = Numerics.form m t
  rw [tri]
  --> ⊢ 2 * ∑ i ∈ Finset.range Numerics.n, Numerics.co i * (Numerics.co i * (K (AA (2 * i)) (AA (2 * i)) + K (AA (2 * i)) (fl (AA (2 * i)))) + 2 * ∑ j ∈ Finset.range i, Numerics.co j * (K (AA (2 * i)) (AA (2 * j)) + K (AA (2 * i)) (fl (AA (2 * j))))) = Numerics.form m t
  · simp only [Numerics.form,e,Ao]
  --> ⊢ ∀ i < Numerics.n, ∀ j < Numerics.n, K (AA (2 * i)) (AA (2 * j)) + K (AA (2 * i)) (fl (AA (2 * j))) = K (AA (2 * j)) (AA (2 * i)) + K (AA (2 * j)) (fl (AA (2 * i)))
  · intro i a j b; have a := P i a; have b := P j b; /-> i : ℕ;  a✝ : i < Numerics.n;  j : ℕ;  b✝ : j < Numerics.n;  a : PD (AA (2 * i));  b : PD (AA (2 * j)) -/ rw [s a b,←f b a,s a b.f]
lemma cbf {R U : S6 → X → ℝ} (P : ∀ i<Numerics.n, PD (AA (2*i))) (h : ∀ {A}, PD A → FP (R A) (U A)) : FP (cb' R) (cb' U) :=
  FP.sum _ fun i k => FP.mul (by
    --> ⊢ FP (fun x => R (AA (2 * i)) x + R (fl (AA (2 * i))) x) fun x => U (AA (2 * i)) x + U (fl (AA (2 * i))) x
    have a := P i (by simpa using k)
    --> a : PD (AA (2 * i))
    simpa using FP.sum .univ (f:=![R _,R _]) (R:=![U _,U _]) (fun j _ => by fin_cases j; exacts [h a,h a.f] : ∀ j ∈ Finset.univ, FP (![R (AA (2*i)),R (fl (AA (2*i)))] j) (![U (AA (2*i)),U (fl (AA (2*i)))] j))) _
lemma cbm (f : X → ℝ) (R : S6 → X → ℝ) : cb' (fun A x => f x*R A x) = fun x => f x*cb' R x := by ext x; simp only [cb',Finset.mul_sum]; congr! 1; /-> x : X;  x✝ : ℕ;  a✝ : x✝ ∈ Finset.range Numerics.n  ⊢ Numerics.co x✝ * (f x * R (AA (2 * x✝)) x + f x * R (fl (AA (2 * x✝))) x) = f x * (Numerics.co x✝ * (R (AA (2 * x✝)) x + R (fl (AA (2 * x✝))) x)) -/ ring
lemma total {κ g η c} (H : Crude Numerics.lo κ g η c) (ef : ∀ x, Numerics.ff x = ff Numerics.lo κ g η c x)
    (nu : 0<η ∧ 0 ≤ κ ∧ κ<1 ∧ 0<g ∧ 0<1/η+243-Numerics.lo-g-2*c ∧ 0 ≤ Numerics.lo+g+c ∧ Numerics.hi-Numerics.lo ≤ g) (F : Facts) : Claim (1000*Numerics.lo) ∧ ¬Claim (1000*Numerics.hi) := by
  obtain ⟨n1,n2,n3,n4,n5,n6,n7⟩ := nu
  --> n1 : 0 < η;  n2 : 0 ≤ κ;  n3 : κ < 1;  n4 : 0 < g;  n5 : 0 < 1 / η + 243 - Numerics.lo - g - 2 * c
  --> n6 : 0 ≤ Numerics.lo + g + c;  n7 : Numerics.hi - Numerics.lo ≤ g
  obtain ⟨f1,⟨f2,f3,f4,f5⟩,f6,f7,⟨f8,f9⟩,-⟩ := F
  --> f1 : ∀ k < Numerics.nk, 0 ≤ Numerics.tk k ∧ 0 ≤ Numerics.wk k;  f2 : 0 ≤ Numerics.w0
  --> f3 : Numerics.xg 0 = 0;  f4 : 0 ≤ Numerics.xg Numerics.ng
  --> f5 : 1 ≤ Numerics.ff (Numerics.xg Numerics.ng) * Numerics.w0
  --> f6 : ∀ i < Numerics.ng, 0 ≤ Numerics.xg i ∧ 1 ≤ Numerics.ff (Numerics.xg i) * Numerics.mm (Numerics.xg (i + 1))
  --> f7 : ∀ i < Numerics.n, Numerics.J i 0 0 * Numerics.J i 1 1 * Numerics.J i 2 2 - Numerics.J i 0 0 * Numerics.J i 1 2 * Numerics.J i 2 1 - Numerics.J i 0 1 * Numerics.J i 1 0 * Numerics.J i 2 2 + Numerics.J i 0 1 * Numerics.J i 1 2 * Numerics.J i 2 0 + Numerics.J i 0 2 * Numerics.J i 1 0 * Numerics.J i 2 1 - Numerics.J i 0 2 * Numerics.J i 1 1 * Numerics.J i 2 0 ≠ 0
  --> f8 : Numerics.F ≤ Numerics.H;  f9 : Numerics.H < (Numerics.hi - Numerics.lo) * Numerics.S
  have P (i) (h : i<Numerics.n) : PD (AA (2*i)) := by
    convert PDgram (L:=.of fun x y => Numerics.J i x y) (by rw [Matrix.det_fin_three]; exact f7 i h)
    --> ⊢ AA (2 * i) = gram (Matrix.of fun x y => Numerics.J i ↑x ↑y)
    simp [AA,gram,dt,Numerics.Aa,Numerics.Ab,Numerics.Ac,Numerics.Ad,Numerics.Ae,Numerics.Af,Numerics.gm]
  have M (x) (p : 0 ≤ x) : 1 ≤ ff Numerics.lo κ g η c x*Numerics.mm x := by
    simp only [ef] at f5 f6
    --> f5 : 1 ≤ ff Numerics.lo κ g η c (Numerics.xg Numerics.ng) * Numerics.w0
    --> f6 : ∀ i < Numerics.ng, 0 ≤ Numerics.xg i ∧ 1 ≤ ff Numerics.lo κ g η c (Numerics.xg i) * Numerics.mm (Numerics.xg (i + 1))
    have w (x) : Numerics.w0 ≤ Numerics.mm x := le_add_of_nonneg_right (Finset.sum_nonneg fun k h => mul_nonneg (f1 k (by simpa using h)).2 (exp_pos _).le)
    have mo {x y} := ffm (x:=x) (y:=y) n2 n3 n5 n6
    --> mo : ∀ {x y : ℝ}, 0 ≤ x → x ≤ y → g ≤ ff Numerics.lo κ g η c x ∧ ff Numerics.lo κ g η c x ≤ ff Numerics.lo κ g η c y
    have z := n4.le.trans (mo p le_rfl).1
    --> z : 0 ≤ ff Numerics.lo κ g η c x
    by_contra N
    --> N : ¬1 ≤ ff Numerics.lo κ g η c x * Numerics.mm x  ⊢ False
    have : ∀ i ≤ Numerics.ng, Numerics.xg i ≤ x := fun i h => by
      --> i : ℕ;  h : i ≤ Numerics.ng  ⊢ Numerics.xg i ≤ x
      induction i with
      --> h : 0 ≤ Numerics.ng  ⊢ Numerics.xg 0 ≤ x
      | zero => rwa [f3]
      | succ i ih =>
        --> ih : i ≤ Numerics.ng → Numerics.xg i ≤ x;  h : i + 1 ≤ Numerics.ng  ⊢ Numerics.xg (i + 1) ≤ x
        by_contra! k
        --> k : x < Numerics.xg (i + 1)  ⊢ False
        refine N ((f6 i h).2.trans (mul_le_mul (mo (f6 i h).1 (ih (by omega))).2 ?_ (f2.trans (w _)) z))
        --> ⊢ Numerics.mm (Numerics.xg (i + 1)) ≤ Numerics.mm x
        unfold Numerics.mm; gcongr with j m
        --> j : ℕ;  m : j ∈ Finset.range Numerics.nk  ⊢ 0 ≤ Numerics.wk j
        exacts [(f1 j (by simpa using m)).2,(f1 j (by simpa using m)).1]
    exact N (f5.trans (mul_le_mul (mo f4 (this _ le_rfl)).2 (w x) f2 z))
  obtain ⟨ψ,e⟩ : ∃ ψ : SS, ⇑ψ=cb' ph := by
    have z (A : S6) : ∃ u : SS, PD A → ⇑u=Ga A := (em (PD A)).elim (fun h => h.sw.imp fun _ e _ => e) fun h => ⟨0,fun k => (h k).elim⟩
    choose s hs using z
    --> s : S6 → SS;  hs : ∀ (A : S6), PD A → ⇑(s A) = Ga A
    refine ⟨∑ i ∈ Finset.range Numerics.n, Numerics.co i•dq (de (AA (2*i)))•(s (iv (AA (2*i)))+s (iv (fl (AA (2*i))))),funext fun x => ?_⟩
    --> x : X
    --> ⊢ (∑ i ∈ Finset.range Numerics.n, Numerics.co i • dq (de (AA (2 * i))) • (s (iv (AA (2 * i))) + s (iv (fl (AA (2 * i)))))) x = cb' ph x
    rw [SchwartzMap.sum_apply]; refine Finset.sum_congr rfl fun i k => ?_
    --> i : ℕ;  k : i ∈ Finset.range Numerics.n
    --> ⊢ (Numerics.co i • …) x = Numerics.co i * (ph (AA (2 * i)) x + ph (fl (AA (2 * i))) x)
    have a := P i (by simpa using k)
    --> a : PD (AA (2 * i))
    simp [hs _ a.i,hs _ a.f.i,ph,defl]; /-> ⊢ Numerics.co i * (dq (de (AA (2 * i))) * Ga (iv (AA (2 * i))) x) + Numerics.co i * (dq (de (AA (2 * i))) * Ga (iv (fl (AA (2 * i)))) x) = Numerics.co i * (dq (de (AA (2 * i))) * Ga (iv (AA (2 * i))) x + dq (de (AA (2 * i))) * Ga (iv (fl (AA (2 * i)))) x) -/ ring
  have hP := cbf P PD.fp
  --> hP : FP (cb' ph) (cb' Ga)
  have hY := cbf (R:=fun A x => Vp x*ph A x) P PD.fy
  --> hY : FP (cb' fun A x => Vp x * ph A x) (cb' YY)
  rw [cbm] at hY; rw [←e] at hP hY
  --> hP : FP (⇑ψ) (cb' Ga);  hY : FP (fun x => Vp x * ψ x) (cb' YY)
  have R (l x) : cb' (RR l) x = (ta x-l)*cb' Ga x+cb' YY x := by simp only [cb',RR,Finset.mul_sum,←Finset.sum_add_distrib]; congr! 1; /-> x✝ : ℕ;  a✝ : x✝ ∈ Finset.range Numerics.n  ⊢ Numerics.co x✝ * ((ta x - l) * Ga (AA (2 * x✝)) x + YY (AA (2 * x✝)) x + ((ta x - l) * Ga (fl (AA (2 * x✝))) x + YY (fl (AA (2 * x✝))) x)) = (ta x - l) * (Numerics.co x✝ * (Ga (AA (2 * x✝)) x + Ga (fl (AA (2 * x✝))) x)) + Numerics.co x✝ * (YY (AA (2 * x✝)) x + YY (fl (AA (2 * x✝))) x) -/ ring
  have q0 := quad P Gfl Gfl (m:=0) (t:=0) (fun A B => KK Numerics.lo 0 A B (ad A B)) Ke0 (fun a b => K0 a b _) fun a b => by rw [adc]; /-> A✝ B✝ : S6;  a : PD A✝;  b : PD B✝  ⊢ KK Numerics.lo 0 A✝ B✝ (ad B✝ A✝) = KK Numerics.lo 0 B✝ A✝ (ad B✝ A✝) -/ simp [KK]
  --> q0 : HI volume (fun x => cb' Ga x * cb' Ga x) (Numerics.form 0 0)
  have q1 := quad P (Rfl Numerics.lo) Gfl (m:=1) (t:=0) (fun A B => KK Numerics.lo 1 A B (ad A B)) Ke1 (fun a b => K1 a b _) fun a b => by rw [adc]; /-> A✝ B✝ : S6;  a : PD A✝;  b : PD B✝  ⊢ KK Numerics.lo 1 A✝ B✝ (ad B✝ A✝) = KK Numerics.lo 1 B✝ A✝ (ad B✝ A✝) -/ simp [KK,ras b a]
  --> q1 : HI volume (fun x => cb' (RR Numerics.lo) x * cb' Ga x) (Numerics.form 1 0)
  have q2 := quad P (Rfl Numerics.lo) (Rfl Numerics.lo) (m:=2) (t:=0) (fun A B => KK Numerics.lo 2 A B (ad A B)) Ke2 (fun a b => K2 a b _) fun a b => (K2 a b _).e.symm.trans ((K2 b a _).to fun x => by ring).e
  --> q2 : HI volume (fun x => cb' (RR Numerics.lo) x * cb' (RR Numerics.lo) x) (Numerics.form 2 0)
  have q3 {t} (p : 0 ≤ t) := quad P (U:=fun A x => Ga (sc t) x*RR Numerics.lo A x) (Rfl Numerics.lo) (by simp [Gsc,fxn,Rfl]) (fun A B => KK Numerics.lo 3 A B (ad A (ad B (sc t)))) (Ke3 t) (fun a b => K3 a b _ p) fun a b => (K3 a b _ p).e.symm.trans ((K3 b a _ p).to fun x => by ring).e
  --> q3 : ∀ {t : ℝ}, 0 ≤ t → HI volume (fun x => cb' (RR Numerics.lo) x * cb' (fun A x => Ga (sc t) x * RR Numerics.lo A x) x) (Numerics.form 3 t)
  have eS : NN ψ=Numerics.S := (pN ψ).e.symm.trans (q0.to (by simp [hP.e,sq])).e
  have eH : QQ Numerics.lo ψ=Numerics.H := by
    refine Eq.trans ?_ (((((pT ψ).add (hY.pair ψ)).sub ((pN ψ).mul Numerics.lo)).to fun x => by simp [hP.e,R]; ring).e.symm.trans q1.e)
    --> ⊢ QQ Numerics.lo ⇑ψ = (TT ⇑ψ + ∫ (x : X), Vp x * ψ x * ψ x) - Numerics.lo * NN ⇑ψ
    simp only [QQ,VV,sq,mul_assoc]
  rw [←eH] at f8 f9; rw [←eS] at f9
  --> f9 : QQ Numerics.lo ⇑ψ < (Numerics.hi - Numerics.lo) * NN ⇑ψ;  f8 : Numerics.F ≤ QQ Numerics.lo ⇑ψ
  refine fin2 (lower H n1 n2 n3 n4 n5 (fun ξ => M _ (tap ξ)) ψ hP hY (F:=Numerics.F) ?_ f8 (f9.trans_le (mul_le_mul_of_nonneg_right n7 (NNp _)))) ψ (fun x => by simp only [e,cb',pfl,flfl,add_comm]) (by unfold QQ at *; /-> f9 : TT ⇑ψ + VV ⇑ψ - Numerics.lo * NN ⇑ψ < (Numerics.hi - Numerics.lo) * NN ⇑ψ;  f8 : Numerics.F ≤ TT ⇑ψ + VV ⇑ψ - Numerics.lo * NN ⇑ψ;  eH : TT ⇑ψ + VV ⇑ψ - Numerics.lo * NN ⇑ψ = Numerics.H  ⊢ TT ⇑ψ + VV ⇑ψ - Numerics.hi * NN ⇑ψ < 0 -/ linarith)
  --> ⊢ HI volume (fun ξ => Numerics.mm (ta ξ) * ((ta ξ - Numerics.lo) * cb' Ga ξ + cb' YY ξ) ^ 2) Numerics.F
  refine ((q2.mul _).add (HI.sum _ fun k h => (q3 (mul_nonneg (by positivity) (f1 k (by simpa using h)).1)).mul _)).to fun x => ?_
  --> x : X
  --> ⊢ Numerics.mm (ta x) * ((ta x - Numerics.lo) * cb' Ga x + cb' YY x) ^ 2 = Numerics.w0 * (cb' (RR Numerics.lo) x * cb' (RR Numerics.lo) x) + ∑ i ∈ Finset.range Numerics.nk, Numerics.wk i * (cb' (RR Numerics.lo) x * cb' (fun A x => Ga (sc (4 * π * Numerics.tk i)) x * RR Numerics.lo A x) x)
  rw [←R,Numerics.mm,add_mul,Finset.sum_mul,sq]; congr! 2 with k
  --> k : ℕ;  a✝ : k ∈ Finset.range Numerics.nk
  --> ⊢ Numerics.wk k * rexp (-(Numerics.tk k * ta x)) * … = Numerics.wk k * (cb' (RR Numerics.lo) x * cb' (fun A x => Ga (sc (4 * π * Numerics.tk k)) x * RR Numerics.lo A x) x)
  rw [cbm]; simp only [Gsc,ta]; /-> ⊢ Numerics.wk k * rexp (-(Numerics.tk k * (4 * π ^ 2 * ‖x‖ ^ 2))) * … = Numerics.wk k * (cb' (RR Numerics.lo) x * (rexp (-π * (4 * π * Numerics.tk k * ‖x‖ ^ 2)) * cb' (RR Numerics.lo) x)) -/ ring_nf
end
noncomputable section
open MeasureTheory Real Set Filter Topology
open scoped ContDiff RealInnerProductSpace
set_option maxHeartbeats 1000000
def ho (t : ℝ) : List ℝ → ℝ
  | [] => 0
  | c::l => c+t*ho t l
def hd (t : ℝ) : List ℝ → ℝ
  | [] => 0
  | _::l => 1*ho t l+t*hd t l
lemma hod (t) : ∀ l, HasDerivAt (ho · l) (hd t l) t
  | [] => hasDerivAt_const _ _
  | c::l => ((hasDerivAt_id' t).fun_mul (hod t l)).const_add c
def bl (x y : ℝ) : List ℕ → ℝ
  | [] => 0
  | c::l => c*y^l.length+x*bl x y l
lemma bp (a b t : ℝ) (h : a ≤ t) (k : t ≤ b) (l) (d : ℕ) : 0 ≤ bl (t-a) (b-t) l/d := div_nonneg (by
  --> ⊢ 0 ≤ bl (t - a) (b - t) l
  have := sub_nonneg.2 h; have := sub_nonneg.2 k
  --> this✝ : 0 ≤ t - a;  this : 0 ≤ b - t
  induction l <;> rw [bl]; positivity) d.cast_nonneg
def tz (r : ℝ) := (1+|r|)⁻¹
@[fun_prop] lemma tzc : Continuous tz := by unfold tz; /-> ⊢ Continuous fun r => (1 + |r|)⁻¹ -/ fun_prop (disch:=intros;/-> x✝ : ℝ  ⊢ 1 + |x✝| ≠ 0 -/ positivity)
lemma tz0 (r) : 0<tz r := by unfold tz; /-> ⊢ 0 < (1 + |r|)⁻¹ -/ positivity
lemma tz1 (r) : tz r ≤ 1 := inv_le_one_of_one_le₀ (by simp)
lemma tzd {r} (h : 0<r) : HasDerivAt tz (-tz r^2) r := dto (((hasDerivAt_abs_pos h).const_add 1).fun_inv (by positivity)) (by unfold tz; /-> ⊢ -1 / (1 + |r|) ^ 2 = -(1 + |r|)⁻¹ ^ 2 -/ field_simp)
lemma po0 (t : ℝ) (h0 : 0<t) (h1 : t ≤ 1) : 0 ≤ (ho t [41431/25000, -4688146759962925941123/5000000000000000000000, -24739293615897324530521/10000000000000000000000, 15076975476241279905397/1250000000000000000000, -16168165893863359674757/312500000000000000000, 12068981846671188499511/156250000000000000000, 5102745334754816895531/156250000000000000000, -4987350855082653847/61035156250000000, -880071993937078318449/976562500000000000, 4818711978989132319363/1220703125000000000, … (the rest is mostly numbers)
lemma po1 (t : ℝ) (h0 : 0<t) (h1 : t ≤ 1) : 0 ≤ (ho t [3021279957049119658007139091198384737498871/25000000000000000000000000000000000000000000, -2880959964929551191134146312461018301500513/1000000000000000000000000000000000000000000, 16191921823871579644726793340722581996658245373623/655512500000000000000000000000000000000000000000, -15945392941266826158562807299122137728572817885003/209764000000000000000000000000000000000000000000, … (the rest is mostly numbers)
lemma po2 (t : ℝ) (h0 : 0<t) (h1 : t ≤ 1) : 0 ≤ (ho t [8912605468147610223/2199571250000000000000, -217987778173356206587/4399142500000000000000, 561603536797106369967/4399142500000000000000, -3637102572547535094579/2199571250000000000000, 21940817618413548970573/1099785625000000000000, -2862262178343965252161/68736601562500000000, -1922115021818378017453/137473203125000000000, 3199913941744891351781/34368300781250000000, 1800346897261383626351/8592075195312500000, … (the rest is mostly numbers)
lemma po3 (t : ℝ) (h0 : 0<t) (h1 : t ≤ 1) : 0 ≤ (ho t [36961654485783780586687687664601042719680188710541544431/89341181736306673852775032806250000000000000000000000000000, -1114267937487737440549338564377478079716921230459409041587/89341181736306673852775032806250000000000000000000000000000, 7663483570889605576960417947497579426119429/37362494090060312500000000000000000000000000, -170066459659910911261920215975098373505266943/93406235225150781250000000000000000000000000, … (the rest is mostly numbers)
lemma po4 (t : ℝ) (h0 : 0<t) (h1 : t ≤ 1) : 0 ≤ (ho t [140961844359853414498804183337/298899952720482500000000000000, 16786622249129/1250000000000000, -47489389651421/250000000000000, 202170070771929/156250000000000, -84790402774439/19531250000000, 158042271957387/19531250000000, -10466325425657/1220703125000, 2949467762937/610351562500, -440064/390625]) := by
  exact (bp (0) (1) t (by linarith) (by linarith) [140961844359853414498804183337, 1131708771356108322155566334490, 3918251452130725417877159485464, 8024230995867316499928101904118, 9792256103771712644965873475134, 7994427759650305186023135584806, 3954465073368641262536698497240, 1133164889290857486769127494794, 140868064021049543144595677033] 298899952720482500000000000000).trans_eq (by simp only [bl,ho,List.length,Nat.reduceAdd,Nat.cast_ofNat,Nat.cast_zero]; ring1)
lemma po5 (t : ℝ) (h0 : 0<t) (h1 : t ≤ 1) : 0 ≤ (ho t [142607029047657/17596570000000, 4422539/10000000, 13673079/2500000, -49885701/1250000, 586558/3125, -36891261/78125, 51963108/78125, -37835696/78125, 10932608/78125]) := by
  exact (bp (0) (1) t (by linarith) (by linarith) [142607029047657, 1148638384090379, 4143711591993869, 8024603329017591, 11490045024946395, 8062785228835521, 5170821781605999, 1431143970632061, 182403430000000] 17596570000000).trans_eq (by simp only [bl,ho,List.length,Nat.reduceAdd,Nat.cast_ofNat,Nat.cast_zero]; ring1)
def pg (t : ℝ) := (ho t [160203599047657/175965700000000, 4422539/100000000, 13673079/25000000, -49885701/12500000, 293279/15625, -36891261/781250, 25981554/390625, -18917848/390625, 5466304/390625])
lemma dpg (t) : HasDerivAt pg (ho t [4422539/100000000, 13673079/12500000, -149657103/12500000, 1173116/15625, -36891261/156250, 155889324/390625, -132424936/390625, 43730432/390625]) t := dto (hod t _) (by simp only [ho,hd]; ring)
def pa (t : ℝ) := (ho t [140961844359853414498804183337/298899952720482500000000000000, 16786622249129/1250000000000000, -47489389651421/250… (a table of numbers)
lemma dpa (t) : HasDerivAt pa (ho t [16786622249129/1250000000000000, -47489389651421/125000000000000, 606510212315787/156250000000000, -84790402774439/4882812500000, 158042271957387/3906250000000, -31398976276971/610351562500, 20646274340559/610351562500, -3520512/390625]) t := dto (hod t _) (by simp only [ho,hd]; ring)
def pb (t : ℝ) := (ho t [23788367/50000000, -154239/25000000, -6649071/12500000, 351579/3125000, 2770001/390625, -7037714/390625, 6623744/390625, -2198304/390625])
lemma dpb (t) : HasDerivAt pb (ho t [-154239/25000000, -6649071/6250000, 1054737/3125000, 11080004/390625, -7037714/78125, 39742464/390625, -15388128/390625]) t := dto (hod t _) (by simp only [ho,hd]; ring)
lemma rd : RD (fun r => pg (tz r)) (fun r => (Wc (458/125) (41431/25000) r-4*r⁻¹-(-25665193147822446837357189649/17596570000000000000000000000))/(1759657/1000000)) ((111895633/100000000)/(1759657/1000000)) (67945049/32054951) (fun r => pa (tz r)) (fun r => pb (tz r)) := by
  refine ⟨by unfold pg; simp only [ho]; fun_prop,by unfold pa; simp only [ho]; fun_prop,by unfold pb; simp only [ho]; fun_prop,by norm_num,.of_forall fun r => po4 _ (tz0 r) (tz1 r),fun r h => ⟨_,_,_,(dpg _).comp r (tzd h),(dpa _).comp r (tzd h),(dpb _).comp r (tzd h),sq_nonneg _,?_⟩⟩
  --> r : ℝ;  h : r > 0  ⊢ (long)
  have a := tz0 r; have b := tz1 r
  --> a : 0 < tz r;  b : tz r ≤ 1  ⊢ (long)
  have e : 1-tz r=r*tz r := by rw [tz,abs_of_pos h]; field_simp; /-> ⊢ 1 + r - 1 = r -/ ring
  generalize tz r=t at *
  --> t : ℝ;  a : 0 < t;  b : t ≤ 1;  e : 1 - t = r * t  ⊢ (long)
  have p : 0<1-t := by rw [e]; /-> ⊢ 0 < r * t -/ positivity
  have er : r=(1-t)/t := by rw [e]; /-> ⊢ r = r * t / t -/ field_simp
  refine ⟨?_,?_,fun n => ?_⟩
  --> ⊢ pg t ^ 2 - ho t [4422539 / 100000000, 13673079 / 12500000, -149657103 / 12500000, 1173116 / 15625, -36891261 / 156250, 155889324 / 390625, -132424936 / 390625, 43730432 / 390625] * -t ^ 2 - 2 * pg t / r ≤ …
  · have : t*(ho t [4688146759962925941123/5000000000000000000000, 24739293615897324530521/10000000000000000000000, -15076975476241279905397/1250000000000000000000, 16168165893863359674757/312500000000000000000, -12068981846671188499511/156250000000000000000, -5102745334754816895531/156250000000000000000, 4987350855082653847/61035156250000000, 880071993937078318449/976562500000000000, -4818711978989132319363/1220703125000000000, 1101618888913317258459/122070312500000000, -1102377439114555344083/76293945312500000, 639240287467062294727/38146972656250000, -65145198062150162553/4768371582031250, 17649665397172366093/2384185791015625, -5686480517130107792/2384185791015625, 821553043367046208/2384185791015625]) ≤ Wc (458/125) (41431/25000) r := le_min (by have k := po0 t a b; simp only [ho] at k ⊢; linear_combination k) (by
      rw [←sqrt_inv]; apply le_sqrt_of_sq_le; rw [←one_div,le_div_iff₀ (by positivity),←sub_nonneg]
      exact (po1 t a b).trans_eq (by rw [er]; simp only [ho]; field_simp; ring))
    rw [le_div_iff₀ (by norm_num),le_sub_iff_add_le,le_sub_iff_add_le]
    --> ⊢ (… - 2 * pg t / r) * (1759657 / 1000000) + … + 4 * r⁻¹ ≤ Wc (458 / 125) (41431 / 25000) r
    exact this.trans_eq' (by rw [er,pg]; simp only [ho]; field_simp; ring)
  --> ⊢ ho t [-154239 / 25000000, -6649071 / 6250000, 1054737 / 3125000, 11080004 / 390625, -7037714 / 78125, 39742464 / 390625, -15388128 / 390625] * -t ^ 2 + pb t ^ 2 + 4 * pb t / r - 2 * pg t / r - 2 * pg t * pb t + 111895633 / 100000000 / (1759657 / 1000000) ≤ 0
  · exact neg_nonneg.1 ((div_nonneg (po2 t a b) p.le).trans_eq (by rw [er,pg,pb]; simp only [ho]; field_simp; ring))
  --> n : r ≠ 67945049 / 32054951
  --> ⊢ ho t [16786622249129 / 1250000000000000, -47489389651421 / 125000000000000, 606510212315787 / 156250000000000, -84790402774439 / 4882812500000, 158042271957387 / 3906250000000, -31398976276971 / 610351562500, 20646274340559 / 610351562500, -3520512 / 390625] * -t ^ 2 + pa t ^ 2 + (2 / r - 2 * pg t) * pa t + (2 * pa t + 2 / r - 2 * pg t) / (r - 67945049 / 32054951) + 111895633 / 100000000 / (1759657 / 1000000) ≤ 0
  · rw [show 2*pa t+2/r-2*pg t = (-2/r/(67945049/32054951)-2*t*(32054951/100000000)*(ho t [-2570159/25000000, -2808079/12500000, 3994971/2500000, -17970879/1562500, 14147778/390625, -23268474/390625, 18912224/390625, -5906368/390625]))*(r-(67945049/32054951)) by rw [er,pg,pa]; simp only [ho]; field_simp; ring,mul_div_cancel_right₀ _ (sub_ne_zero.2 n)]
    --> ⊢ … + (-2 / r / (67945049 / 32054951) - 2 * t * (32054951 / 100000000) * ho t [-2570159 / 25000000, -2808079 / 12500000, 3994971 / 2500000, -17970879 / 1562500, 14147778 / 390625, -23268474 / 390625, 18912224 / 390625, -5906368 / 390625]) + … ≤ 0
    exact neg_nonneg.1 ((div_nonneg (po3 t a b) p.le).trans_eq (by rw [er,pg,pa]; simp only [ho]; field_simp; ring))
lemma crude {l : ℝ} (hl : l ≤ -9.346) : Crude l (3104759/796475740) (143893/1000000) (9/50000) (7328/465) := by
  obtain ⟨Φ,a,b,C,H⟩ := crude0 (β:=95128501154/216044044475) (k:=1/10) (by norm_num) (by norm_num) (by norm_num) (by norm_num) (by norm_num) (by norm_num) (fun r => by unfold pg; have k := po5 _ (tz0 r) (tz1 r); simp only [ho] at k ⊢; linear_combination 1/10*k) rd (by norm_num)
  --> Φ : X → ℝ;  a : Continuous Φ;  b : Integrable (fun x => Φ x ^ 2) volume;  C : ℝ
  --> H : ∀ (u : X → ℝ), Cc u → (111895633 / 100000000 + 2 * (-25665193147822446837357189649 / 17596570000000000000000000000) - 95128501154 / 216044044475 * (458 / 125) ^ 2) * NN u ≤ 1759657 / 1000000 * (GG j0 u + GG j1 u) + 95128501154 / 216044044475 * GG j2 u + (4 - 2 * (458 / 125) * (95128501154 / 216044044475)) * C1 (ww 2) u + VV u + C * (∫ (x : X), Φ x * u x) ^ 2
  refine ⟨Φ,a,b,C,fun u h => ?_⟩
  --> u : X → ℝ;  h : Cc u
  --> ⊢ 3104759 / 796475740 * TT u + 143893 / 1000000 * NN u + 9 / 50000 * WW (7328 / 465) u ≤ QQ l u + C * (∫ (x : X), Φ x * u x) ^ 2
  have W := h.W (1832/465) (7/10) (by norm_num)
  --> W : WW (4 * (1832 / 465)) u ≤ (1 + 7 / 10) * 16 * (C2 (ww 2) u - 2 * (1832 / 465) * C1 (ww 2) u + (1832 / 465) ^ 2 * NN u) + (1 + 1 / (7 / 10)) * (146 * (GG j0 u + GG j1 u))
  rw [show (4*(1832/465):ℝ)=7328/465 by norm_num] at W
  --> W : WW (7328 / 465) u ≤ …
  rw [QQ,h.Te,mp,mK,mn]
  --> ⊢ 3104759 / 796475740 * (0.5 / 0.273132 * (GG j0 u + GG j1 u) + 0.5 / 0.9661 * GG j2 u + 0.5 / 16.4242 * GG (j0 + j1 + j2) u) + 143893 / 1000000 * NN u + 9 / 50000 * WW (7328 / 465) u ≤ 0.5 / 0.273132 * (GG j0 u + GG j1 u) + 0.5 / 0.9661 * GG j2 u + 0.5 / 16.4242 * GG (j0 + j1 + j2) u + VV u - l * NN u + C * (∫ (x : X), Φ x * u x) ^ 2
  linarith [H u h,h.ba wj.2.2.1 (7/100) (458/125),h.ba (w:=ww 2) (j:=j0+j1+j2) (by simp) 0 (458/125),GGp j0 u,GGp j1 u,NNp u,mul_le_mul_of_nonneg_right hl (NNp u)]
end
theorem main : Facts → Claim (-9346.04942882332) ∧ ¬Claim (-9346.04942863281) := by
  intro F
  --> F : Facts
  have h := total (crude (by norm_num [Numerics.lo])) (by intros; rfl) (by norm_num [Numerics.lo,Numerics.hi]) F
  --> h : Claim (1000 * Numerics.lo) ∧ ¬Claim (1000 * Numerics.hi)
  convert h using 3 <;> norm_num [Numerics.lo,Numerics.hi]
```
